# Restricted Hartree-Fock energy of C₄H₇B: bounds proved in Lean

## Problem

I want rigorous lower and upper bounds on the restricted Hartree-Fock energy of the molecule C₄H₇B (SMILES C=CC=BC), in hartree. I mean the global infimum over 18 real orthonormal orbitals that each hold two electrons, with no spatial symmetry imposed. The model is nonrelativistic, with no basis set. The nuclei are fixed points, and the energy includes their repulsion. The Lean file below gives their positions in bohr.

## Result

The exact value is between -266.763 and -180.094. The bounds differ by 32% of the size of the lower one.

## The claim in Lean 4

```lean
import Mathlib

open MeasureTheory

abbrev Space := EuclideanSpace ℝ (Fin 3)

/-- `N` quantum particles: their masses, their potential energy, and a condition on their wave function. -/
structure Particles (N : ℕ) where
  mass : Fin N → ℝ
  potential : (Fin N → Space) → ℝ
  Allowed : ((Fin N → Space) → ℝ) → Prop

def Particles.IsState {N : ℕ} (S : Particles N) (ψ : (Fin N → Space) → ℝ) : Prop :=
  ContDiff ℝ (⊤ : ℕ∞) ψ ∧ HasCompactSupport ψ ∧ S.Allowed ψ ∧ ∫ x, ψ x ^ 2 = 1

noncomputable def kinetic {N : ℕ} (mass : Fin N → ℝ) (ψ : (Fin N → Space) → ℝ)
    (x : Fin N → Space) : ℝ :=
  ∑ i, ∑ k, fderiv ℝ ψ x (Pi.single i (EuclideanSpace.single k 1)) ^ 2 / (2 * mass i)

noncomputable def Particles.energy {N : ℕ} (S : Particles N) (ψ : (Fin N → Space) → ℝ) : ℝ :=
  ∫ x, (kinetic S.mass ψ x + S.potential x * ψ x ^ 2)

noncomputable def Particles.groundEnergy {N : ℕ} (S : Particles N) : ℝ :=
  sInf (S.energy '' {ψ | S.IsState ψ})

/-- The Pauli principle for electrons, of which the first `up` have spin up and the rest spin down. -/
def Pauli {N : ℕ} (up : ℕ) (ψ : (Fin N → Space) → ℝ) : Prop :=
  ∀ i j : Fin N, i ≠ j → (i.val < up ↔ j.val < up) → ∀ x, ψ (x ∘ Equiv.swap i j) = -ψ x

/-- The Coulomb energy of electrons at `x`, among nuclei given as (charge, position). -/
noncomputable def coulomb {N : ℕ} (nuclei : List (ℝ × Space)) (x : Fin N → Space) : ℝ :=
  ∑ i, ((∑ j ∈ Finset.Iio i, 1 / ‖x i - x j‖) - (nuclei.map fun n => n.1 / ‖x i - n.2‖).sum)

/-- The Coulomb repulsion of the nuclei, with each pair counted once. -/
noncomputable def nuclearRepulsion : List (ℝ × Space) → ℝ
  | [] => 0
  | n :: rest => (rest.map fun m => n.1 * m.1 / ‖n.2 - m.2‖).sum + nuclearRepulsion rest

/-- `N` electrons, `up` of them with spin up, among fixed nuclei. -/
noncomputable def molecule (N up : ℕ) (nuclei : List (ℝ × Space)) : Particles N where
  mass _ := 1
  potential x := coulomb nuclei x + nuclearRepulsion nuclei
  Allowed := Pauli up

/-- The same particles, with a further condition on their wave function. -/
def Particles.restrict {N : ℕ} (S : Particles N) (P : ((Fin N → Space) → ℝ) → Prop) : Particles N :=
  { S with Allowed := fun ψ => S.Allowed ψ ∧ P ψ }

/-- The same particles, with `V` added to their potential energy. -/
def Particles.perturb {N : ℕ} (S : Particles N) (V : (Fin N → Space) → ℝ) : Particles N :=
  { S with potential := fun x => S.potential x + V x }

/-- The energy levels, by the min-max principle. They are counted from 0, with multiplicity. -/
noncomputable def Particles.level {N : ℕ} (S : Particles N) (k : ℕ) : ℝ :=
  sInf {E | ∃ ψ : Fin (k + 1) → (Fin N → Space) → ℝ, ∀ c : Fin (k + 1) → ℝ, ∑ a, c a ^ 2 = 1 →
    S.IsState (∑ a, c a • ψ a) ∧ S.energy (∑ a, c a • ψ a) ≤ E}

noncomputable def mean {N : ℕ} (f ψ : (Fin N → Space) → ℝ) : ℝ :=
  ∫ x, f x * ψ x ^ 2

/-- The value of `A` in the ground state, or its least value if there are several: the lower limit of
`A ψ` as the energy of `ψ` tends to the lowest. -/
noncomputable def Particles.groundValue {N : ℕ} (S : Particles N) (A : ((Fin N → Space) → ℝ) → ℝ) : ℝ :=
  sSup {a | ∃ ε > 0, ∀ ψ, S.IsState ψ → S.energy ψ ≤ S.groundEnergy + ε → a ≤ A ψ}

noncomputable def gradientEnergy (φ : Space → ℝ) : ℝ :=
  ∫ r, ∑ k, fderiv ℝ φ r (EuclideanSpace.single k 1) ^ 2 / 2

noncomputable def selfRepulsion (ρ : Space → ℝ) : ℝ :=
  (∫ r, ∫ r', ρ r * ρ r' / ‖r - r'‖) / 2

/-- The classical Coulomb energy of the nuclei and of electrons with the density `ρ`. -/
noncomputable def electrostatic (nuclei : List (ℝ × Space)) (ρ : Space → ℝ) : ℝ :=
  nuclearRepulsion nuclei + selfRepulsion ρ - ∫ r, (nuclei.map fun n => n.1 / ‖r - n.2‖).sum * ρ r

def AreOrbitals {n : ℕ} (φ : Fin n → Space → ℝ) : Prop :=
  (∀ i, ContDiff ℝ (⊤ : ℕ∞) (φ i) ∧ HasCompactSupport (φ i)) ∧
    ∀ i j, ∫ r, φ i r * φ j r = if i = j then 1 else 0

/-- The kinetic and exchange energy of the electrons of one spin. -/
noncomputable def oneSpin {n : ℕ} (φ : Fin n → Space → ℝ) : ℝ :=
  (∑ i, gradientEnergy (φ i)) - ∑ i, ∑ j, selfRepulsion (φ i * φ j)

/-- The energy of the Slater determinant with the spin-up orbitals `α` and the spin-down orbitals `β`. -/
noncomputable def hartreeFock {n m : ℕ} (nuclei : List (ℝ × Space)) (α : Fin n → Space → ℝ)
    (β : Fin m → Space → ℝ) : ℝ :=
  oneSpin α + oneSpin β + electrostatic nuclei fun r => (∑ i, α i r ^ 2) + ∑ i, β i r ^ 2

noncomputable def nuclei : List (ℝ × Space) :=
  [(6, !₂[0.002, 1.721, 3.526]), (6, !₂[-0.004, -0.723, 2.929]), (6, !₂[0.004, -1.727, 0.378]),
   (5, !₂[0.009, -0.497, -1.957]), (6, !₂[-0.001, 0.712, -4.6]), (1, !₂[0.016, 3.165, 2.091]),
   (1, !₂[-0.007, 2.348, 5.46]), (1, !₂[-0.018, -2.108, 4.436]), (1, !₂[0.006, -3.782, 0.325]),
   (1, !₂[-0.166, -0.773, -6.019]), (1, !₂[-1.597, 1.982, -4.885]), (1, !₂[1.721, 1.758, -5.023])]

noncomputable def quantity : ℝ :=
  sInf {E | ∃ φ : Fin 18 → Space → ℝ, AreOrbitals φ ∧ E = hartreeFock nuclei φ φ}

def Claim (bound : ℝ) : Prop :=
  bound ≤ quantity
```

## Numerical facts

These assertions were checked in ball arithmetic. The proof assumes them, as the proposition `Facts` about exact real numbers, with their definitions in the namespace `Numerics`. A body of `...` stands for an array in the certificate.

```python
# Left out here: 63 repetitive lines, which define qm_gauss_derivative, qm_gauss_coefficient, qm_boys_down, qm_hermite_coulomb, qm_expansion, qm_product, qm_overlap, qm_slopes, qm_triple.

def cmb(p:Real,q:Real)->Real:
    return p*q/(p+q)
def ph(p:Real,u:Real)->Real:
    return 2*sqrt(p)/sqrt(pi)*boys(0,p*u)
@table(13)
def ZZ(i:Nat)->Real:
    return 6 if i==0 else 6 if i==1 else 6 if i==2 else 5 if i==3 else 6 if i==4 else 1 if i==5 else 1 if i==6 else 1 if i==7 else 1 if i==8 else 1 if i==9 else 1 if i==10 else 1 if i==11 else 0
@table(13,3)
def RR(i:Nat,k:Nat)->Real:
    return (0.002 if k==0 else 1.721 if k==1 else 3.526) if i==0 else (-0.004 if k==0 else -0.723 if k==1 else 2.929) if i==1 else (0.004 if k==0 else -1.727 if k==1 else 0.378) if i==2 else (0.009 if k==0 else -0.497 if k==1 else -1.957) if i==3 else (-0.001 if k==0 else 0.712 if k==1 else -4.6) if i==4 else (0.016 if k==0 else 3.165 if k==1 else 2.091) if i==5 else (-0.007 if k==0 else 2.348 if k==1 else 5.46) if i==6 else (-0.018 if k==0 else -2.108 if k==1 else 4.436) if i==7 else (0.006 if k==0 else -3.782 if k==1 else 0.325) if i==8 else (-0.166 if k==0 else -0.773 if k==1 else -6.019) if i==9 else (-1.597 if k==0 else 1.982 if k==1 else -4.885) if i==10 else (1.721 if k==0 else 1.758 if k==1 else -5.023) if i==11 else 7.9
EN=sum(sum(ZZ(i)*ZZ(i+j+1)/sqrt(sum((RR(i,k)-RR(i+j+1,k))**2 for k in range(3))) for j in range(11-i)) for i in range(12))

def da(i:Nat)->Real: ...
def db(i:Nat)->Real: ...
def dz(i:Nat)->Real: ...
def dC(i:Nat,k:Nat)->Real: ...
def dq(i:Nat)->Real: ...
def ds(i:Nat)->Real: ...
def dP(i:Nat,k:Nat)->Real: ...
def dw()->Real: ...
def dm()->Real: ...
om=exp(dw())
@table(13)
def LL(i:Nat)->Real:
    return dz(i)**2/8 if i<5 else dz(i)**2/2
@table(240,2)
def al(j:Nat,s:Nat)->Real:
    return exp(ds(j)) if s==0 else cmb(exp(ds(j)),om)
@table(240,2)
def ka(j:Nat,s:Nat)->Real:
    return abs(dq(j))*(2*sqrt(al(j,s))/sqrt(pi))
@table(32768)
def tg(i:Nat)->Real:
    return (i/16)**2
@table(32768)
def tb(i:Nat)->Real:
    return boys(1,tg(i))
@table(32768)
def ta(i:Nat)->Real:
    return boys(0,tg(i))+tb(i)*tg(i)
def look(d:Nat,i:Nat,s:Nat,t:Real)->Nat:
    return i if d==0 else look(d-1,i+s if tg(i+s)<t else i,s//2,t)
def lo(d:Real,h:Real)->Real:
    return max(abs(d)-h,0)**2
def hi(d:Real,h:Real)->Real:
    return (abs(d)+h)**2
def vec(x:Real,y:Real,z:Real,k:Nat)->Real:
    return x if k==0 else y if k==1 else z
def leaf(x:Real,y:Real,z:Real,h:Real,c:Real,gx:Real,gy:Real,gz:Real,K:Real)->Nat:
    @table(13,3)
    def d(a:Nat,k:Nat)->Real:
        return vec(x,y,z,k)-dC(a,k)
    @table(13)
    def el(a:Nat)->Real:
        return exp(db(a)-abs(da(a))*sum(hi(d(a,k),h) for k in range(3)))
    @table(13)
    def eh(a:Nat)->Real:
        return exp(db(a)-abs(da(a))*sum(lo(d(a,k),h) for k in range(3)))
    S=sum(eh(a) for a in range(13))
    @table(3)
    def v(k:Nat)->Real:
        return sum(eh(a)*da(a)*d(a,k) for a in range(13))/S
    @table(13)
    def rl(a:Nat)->Real:
        return sqrt(sum(lo(vec(x,y,z,k)-RR(a,k),h) for k in range(3)))
    @table(13)
    def s(a:Nat)->Real:
        return 1/sqrt(sum(hi(vec(x,y,z,k)-RR(a,k),h) for k in range(3)))
    @table(13)
    def n(a:Nat)->Real:
        return ZZ(a)-el(a)/S*abs(dz(a))
    u=c-sum(K*vec(x,y,z,k)**2-vec(gx,gy,gz,k)*vec(x,y,z,k)+abs(2*K*vec(x,y,z,k)-vec(gx,gy,gz,k))*h+abs(K)*h**2 for k in range(3))-dm()-sum(ZZ(a)*s(a)+(0 if n(a)<=0 else n(a)*(1/rl(a)-s(a))) for a in range(13))
    @table(13)
    def t(a:Nat)->Real:
        return u+(abs(dz(a))*s(a)-LL(a)-sum(hi(abs(da(a))*d(a,k)-v(k),abs(da(a))*h) for k in range(3))/2)
    return 0 if sum(0 if n(a)<=0 or 0<rl(a) else 1 for a in range(13))==0 and 0<=sum(min(el(a)*t(a),eh(a)*t(a)) for a in range(13)) else 1
def tree(d:Nat,x:Real,y:Real,z:Real,h:Real,c:Real,gx:Real,gy:Real,gz:Real,K:Real)->Nat:
    @table(240 if 9<d else 0,2)
    def ix(j:Nat,s:Nat)->Nat:
        return look(15,0,16384,al(j,s)*((x-dP(j,0))**2+(y-dP(j,1))**2+(z-dP(j,2))**2))
    @table(240 if 9<d else 0,2)
    def m(j:Nat,s:Nat)->Real:
        return ka(j,s)*tb(ix(j,s))*al(j,s)
    c2=sum(sum(ka(j,s)*ta(ix(j,s))-m(j,s)*(dP(j,0)**2+dP(j,1)**2+dP(j,2)**2) for s in range(2)) for j in range(240)) if 9<d else c
    @table(3)
    def g(k:Nat)->Real:
        return sum(sum(2*m(j,s)*dP(j,k) for s in range(2)) for j in range(240)) if 9<d else vec(gx,gy,gz,k)
    K2=sum(sum(m(j,s) for s in range(2)) for j in range(240)) if 9<d else K
    return 1 if d==0 else 0 if leaf(x,y,z,h,c2,g(0),g(1),g(2),K2)==0 else sum(sum(sum(tree(d-1,x-h/2+i*h,y-h/2+j*h,z-h/2+k*h,h/2,c2,g(0),g(1),g(2),K2) for k in range(2)) for j in range(2)) for i in range(2))
assert all(0.1<=abs(da(a)) and abs(da(a))<=2 and db(a)<=20 and LL(a)<=10 for a in range(12))
assert all(all(abs(RR(a,k))<=8 and abs(dC(a,k))<=8 for k in range(3)) for a in range(13))
assert da(12)==0 and db(12)==0 and dz(12)==0 and dm()<=-1.3
assert all(all(all(tree(15,4*real(i)-126,4*real(j)-126,4*real(k)-126,2,0,0,0,0,0)==0 for i in range(64)) for j in range(64)) for k in range(64))
LB=show(EN+36*dm()-2*sum(3*dz(a)**2/8 if a<5 else 0 for a in range(13))-18*(2*sqrt(om)/sqrt(pi))-sum(abs(dq(i))*sum(abs(dq(j))*ph(cmb(exp(ds(i)),exp(ds(j))),sum((dP(i,k)-dP(j,k))**2 for k in range(3))) for j in range(240)) for i in range(240))-sum(abs(dq(i))*sum(abs(dq(j))*ph(cmb(cmb(exp(ds(i)),exp(ds(j))),om),sum((dP(i,k)-dP(j,k))**2 for k in range(3))) for j in range(240)) for i in range(240)))
assert -266.763<=LB

def ba(p:Nat)->Real: ...
def bA(p:Nat,k:Nat)->Real: ...
def bC(i:Nat,p:Nat)->Real: ...
def ex(p:Nat)->Real:
    return exp(ba(p))
@table(174,174)
def pe(p:Nat,q:Nat)->Real:
    return ex(p)+ex(q)
@table(174,174,3)
def pc(p:Nat,q:Nat,k:Nat)->Real:
    return (ex(p)*bA(p,k)+ex(q)*bA(q,k))/pe(p,q)
@table(174,174)
def pk(p:Nat,q:Nat)->Real:
    return prod(exp(-(ex(p)*ex(q)/pe(p,q))*(bA(p,k)-bA(q,k))**2) for k in range(3))/(sqrt(pe(p,q))/sqrt(pi))**3
@table(174,174)
def SS(p:Nat,q:Nat)->Real:
    return prod(qm_overlap(ex(p),bA(p,k),0,ex(q),bA(q,k),0) for k in range(3))
def HH(p:Nat,q:Nat)->Real:
    return sum(prod(qm_slopes(ex(p),bA(p,j),0,ex(q),bA(q,j),0) if j==k else qm_overlap(ex(p),bA(p,j),0,ex(q),bA(q,j),0) for j in range(3))/2 for k in range(3))+sum(-ZZ(a)*pk(p,q)*ph(pe(p,q),sum((pc(p,q,k)-RR(a,k))**2 for k in range(3))) for a in range(13))
@table(18,18)
def WW(i:Nat,j:Nat)->Real:
    return sum(bC(j,p)*sum(SS(p,q)*bC(i,q) for q in range(174)) for p in range(174))-sum(WW(k,j)*WW(k,i)/WW(k,k) for k in range(i))
@table(18,174)
def UU(i:Nat,p:Nat)->Real:
    return (bC(i,p)-sum(WW(k,i)/sqrt(WW(k,k))*UU(k,p) for k in range(i)))/sqrt(WW(i,i))
@table(174,174)
def PP(p:Nat,q:Nat)->Real:
    return sum(UU(i,p)*UU(i,q) for i in range(18))
def phf(p:Real,u:Real)->Real:
    r=sqrt(u)
    return erf(sqrt(p)*r)/r if 0.00001234567<u else ph(p,u)
def eri(p:Nat,q:Nat,r:Nat,s:Nat)->Real:
    return pk(p,q)*pk(r,s)*phf(cmb(pe(p,q),pe(r,s)),sum((pc(p,q,k)-pc(r,s,k))**2 for k in range(3)))
def wt(p:Nat,q:Nat)->Real:
    return 1 if q==p else 2
assert all(0<WW(i,i) for i in range(18))
assert EN+2*sum(sum(PP(p,q)*HH(p,q) for q in range(174)) for p in range(174))+sum(sum(wt(p,q)*sum(sum(wt(r,s)*((4*PP(p,q)*PP(r,s)-PP(p,r)*PP(q,s)-PP(p,s)*PP(q,r))*eri(p,q,r,s)) for s in range(r+1)) for r in range(174)) for q in range(p+1)) for p in range(174))/2 < -180.094
```

The certificate's arrays, by value or by size: ba: 174; bA: 174 × 3; bC: 18 × 174; da: 13; db: 13; dz: 13; dC: 13 × 3; dq: 240; ds: 240; dP: 240 × 3; dw = -0.690010866529206; dm = -1.9028861283445249.

The calls to `show` printed:

```text
[-266.2859479082732843679970 +/- 9.53e-15]
```

## Proof

Comments that start with `-->` or `/->` are Lean's own output: what is new in the first goal and its hypotheses before the next tactic, apart from very long entries. In them, … is a subterm that hasn't changed since that goal or hypothesis was last shown.

```lean
-- Left out here: 1033 repetitive declarations (Config, unit, unitOf, …, co).
section
section
open QM Numerics Finset Real
lemma pt_co (x:Space):pt (co x)=x := by ext k;fin_cases k <;> rfl
lemma nsq (f g:ℕ→ℝ):‖pt f-pt g‖^2=∑ k∈range 3,(f k-g k)^2 := by
  simp [EuclideanSpace.norm_sq_eq,pt,Fin.sum_univ_three,sum_range_succ]
lemma nrm (f g:ℕ→ℝ):‖pt f-pt g‖=√(∑ k∈range 3,(f k-g k)^2) := by
  rw [←nsq,sqrt_sq (norm_nonneg _)]
lemma nuc:nuclei=(List.range 12).map fun i=>(ZZ i,pt (RR i)) := by
  simp [nuclei,List.range_succ,ZZ,RR,pt]
  try norm_num
lemma enuc:nuclearRepulsion nuclei=EN := by
  rw [nuc]
  --> ⊢ nuclearRepulsion (List.map (fun i => (ZZ i, pt (RR i))) (List.range 12)) = EN
  simp [List.range_succ,nuclearRepulsion,EN,nrm,sum_range_succ,add_assoc]
noncomputable def VN (x:Space):ℝ := ∑ a∈range 13,ZZ a*(1/‖x-pt (RR a)‖)
@[fun_prop] lemma wVN:Weight VN := by unfold VN;fun_prop
lemma vnuc (x:Space):(nuclei.map fun n=>n.1/‖x-n.2‖).sum=VN x := by
  have:ZZ 12=0 := by simp [ZZ]
  rw [nuc];/-> ⊢ (List.map (fun n => n.1 / ‖x - n.2‖) (List.map (fun i => (ZZ i, pt (RR i))) (List.range 12))).sum = VN x -/ simp [List.range_succ,VN,sum_range_succ,add_assoc,this,div_eq_mul_inv]
noncomputable def KC (x:Space):ℝ := 1/‖x‖
noncomputable def KS (w:ℝ) (x:Space):ℝ := softCoulomb √w ‖x‖
@[fun_prop] lemma wKC:Weight KC := by
  have:Weight fun x:Space=>1/‖x-0‖ := by fun_prop
  unfold KC;simpa using this
@[fun_prop] lemma wKS (w):Weight (KS w) := by unfold KS;/-> ⊢ Weight fun x => softCoulomb √w ‖x‖ -/ fun_prop
noncomputable def BB (K f g:Space→ℝ):ℝ := ∫ x,∫ y,f x*g y*K (x-y)
lemma BBp {K f g} (k:Weight K) (a:Rapid f) (b:Rapid g):BB K f g=∫ z:Space×Space,K (z.1-z.2)*(f z.1*g z.2) ∂volume.prod volume := by
  rw [integral_prod _ (HermiteGaussian.integrable_pair k a b)];/-> ⊢ BB K f g = ∫ (x : Space) (y : Space), K ((x, y).1 - (x, y).2) * (f (x, y).1 * g (x, y).2) -/ simp only [BB,mul_comm]
lemma BBs {ι κ:Type} {K} {f:ι→Space→ℝ} {g:κ→Space→ℝ} (k:Weight K) (I J) (c:ι→ℝ) (d:κ→ℝ) (a:∀i,Rapid (f i)) (b:∀i,Rapid (g i)):
  BB K (fun x=>∑ i∈I,c i*f i x) (fun x=>∑ i∈J,d i*g i x)=∑ i∈I,c i*∑ j∈J,d j*BB K (f i) (g j) :=
  interaction_sum_sum k I J c d (fun i _=>a i) (fun i _=>b i)
noncomputable def GG (p:ℝ) (P x:Space):ℝ := (√p/√π)^3*hermiteGauss p 0 (P-x)
lemma rGG {p} (h:0<p) (P):Rapid (GG p P) := by unfold GG;/-> ⊢ Rapid fun x => (√p / √π) ^ 3 * hermiteGauss p 0 (P - x) -/ fun_prop (disch:=positivity)
lemma cpos {p q} (a:0<p) (b:0<q):0<cmb p q := by unfold cmb;positivity
lemma hc0 (p X):hermiteCoulomb 0 p 0 X=boys 0 (p*‖X‖^2) := by
  simp only [hermiteCoulomb,boys,hermiteGauss_zero];congr 1;ext w;ring_nf
lemma cub {p:ℝ} (h:0<p):(√p/√π)^3=p/π*(√p/√π) := by
  rw [pow_succ,div_pow,sq_sqrt h.le,sq_sqrt pi_pos.le]
lemma potC {p} (h:0<p) (P C):∫ x,KC (x-C)*GG p P x=ph p (‖P-C‖^2) := by
  simp only [KC,GG,mul_left_comm _ ((√p/√π)^3)]
  --> ⊢ ∫ (x : Space), (√p / √π) ^ 3 * (1 / ‖x - C‖ * hermiteGauss p 0 (P - x)) = ph p (‖P - C‖ ^ 2)
  rw [integral_const_mul,hermiteGauss_coulomb h,hc0,cub h,ph];/-> ⊢ p / π * (√p / √π) * (2 * π / p * boys 0 (p * ‖P - C‖ ^ 2)) = 2 * √p / √π * boys 0 (p * ‖P - C‖ ^ 2) -/ field_simp
lemma potS {p w} (h:0<p) (k:0<w) (P C):∫ x,KS w (x-C)*GG p P x=ph (cmb p w) (‖P-C‖^2) := by
  simp only [KS,GG,mul_left_comm _ ((√p/√π)^3)]
  --> ⊢ ∫ (x : Space), (√p / √π) ^ 3 * (softCoulomb √w ‖x - C‖ * hermiteGauss p 0 (P - x)) = ph (cmb p w) (‖P - C‖ ^ 2)
  rw [integral_const_mul,hermiteGauss_softCoulomb h (sqrt_nonneg _),hc0,cub h,ph,cmb,sq_sqrt k.le,sqrt_div (by positivity),sqrt_mul h.le];/-> ⊢ p / π * (√p / √π) * (2 * π / p * (√w / √(p + w)) * boys 0 (p * w / (p + w) * ‖P - C‖ ^ 2)) = 2 * (√p * √w / √(p + w)) / √π * boys 0 (p * w / (p + w) * ‖P - C‖ ^ 2) -/ field_simp
lemma BBG {p q K} (k:Weight K) (a:0<p) (b:0<q) (P Q):BB K (GG p P) (GG q Q)=∫ x,K (x-Q)*GG (cmb p q) P x := by
  have e (x y):GG p P x*GG q Q y*K (x-y)=((√p/√π)^3*(√q/√π)^3)*(hermiteGauss p 0 (P-x)*hermiteGauss q 0 (Q-y)*K (x-y)) := by unfold GG;/-> ⊢ (√p / √π) ^ 3 * hermiteGauss p 0 (P - x) * ((√q / √π) ^ 3 * hermiteGauss q 0 (Q - y)) * K (x - y) = … -/ ring
  simp only [BB,e,integral_const_mul]
  --> ⊢ (√p / √π) ^ 3 * (√q / √π) ^ 3 * ∫ (a : Space) (a_1 : Space), hermiteGauss p 0 (P - a) * hermiteGauss q 0 (Q - a_1) * K (a - a_1) = …
  rw [hermiteGauss_interaction a b k]
  --> ⊢ (√p / √π) ^ 3 * (√q / √π) ^ 3 * ((-1) ^ (0 0 + 0 1 + 0 2) * √(π / (p + q)) ^ 3 * ∫ (x : Space), K (x - Q) * hermiteGauss (p * q / (p + q)) (0 + 0) (P - x)) = …
  simp only [GG,mul_left_comm (K _),integral_const_mul,cmb,Pi.zero_apply]
  --> ⊢ (√p / √π) ^ 3 * (√q / √π) ^ 3 * ((-1) ^ (0 + 0 + 0) * √(π / (p + q)) ^ 3 * …) = (√(p * q / (p + q)) / √π) ^ 3 * ∫ (a : Space), K (a - Q) * hermiteGauss (p * q / (p + q)) 0 (P - a)
  rw [sqrt_div pi_pos.le,sqrt_div (by positivity),sqrt_mul a.le]
  --> ⊢ (√p / √π) ^ 3 * (√q / √π) ^ 3 * ((-1) ^ (0 + 0 + 0) * (√π / √(p + q)) ^ 3 * …) = (√p * √q / √(p + q) / √π) ^ 3 * …
  generalize (∫ x:Space,K (x-Q)*_)=t
  --> t : ℝ  ⊢ (√p / √π) ^ 3 * (√q / √π) ^ 3 * (… * t) = (√p * √q / √(p + q) / √π) ^ 3 * t
  simp only [add_zero,pow_zero];/-> ⊢ (√p / √π) ^ 3 * (√q / √π) ^ 3 * (1 * (√π / √(p + q)) ^ 3 * t) = (√p * √q / √(p + q) / √π) ^ 3 * t -/ field_simp
def den (f:Fin 18→Space→ℝ) (x:Space):ℝ := ∑ i,f i x^2
noncomputable def two (f:Fin 18→Space→ℝ):ℝ := 2*BB KC (den f) (den f)-∑ i,∑ j,BB KC (fun x=>f i x*f j x) (fun x=>f i x*f j x)
lemma rden {f} (h:∀i,Trial (f i)):Rapid (den f) := by unfold den;/-> ⊢ Rapid fun x => ∑ i, f i x ^ 2 -/ fun_prop
lemma iden {f V} (h:∀i,Trial (f i)) (v:Weight V):∫ x,V x*den f x=∑ i,∫ x,V x*f i x^2 := by
  simp only [den,mul_sum];/-> ⊢ ∫ (x : Space), ∑ i, V x * f i x ^ 2 = ∑ i, ∫ (x : Space), V x * f i x ^ 2 -/ exact integral_finsetSum _ fun i _=>by fun_prop
lemma hfe {f:Fin 18→Space→ℝ} (h:∀i,Trial (f i)):hartreeFock nuclei f f=EN+2*∑ i,form₁ (fun x=>-VN x) (f i) (f i)+two f := by
  have a (g):selfRepulsion g=BB KC g g/2 := by simp only [selfRepulsion,BB,KC,mul_one_div]
  have b (i):form₁ (fun x=>-VN x) (f i) (f i)=gradientEnergy (f i)-∫ x,VN x*f i x^2 := by
    rw [form₁_self (by fun_prop) (h i)]
    --> ⊢ (∫ (x : Space), gradSq (f i) x) / 2 + ∫ (x : Space), -VN x * f i x ^ 2 = …
    simp only [gradientEnergy,←sum_div,integral_div,neg_mul,integral_neg];/-> ⊢ (∫ (x : Space), gradSq (f i) x) / 2 + -∫ (a : Space), VN a * f i a ^ 2 = (∫ (a : Space), ∑ i_1, (fderiv ℝ (f i) a) (EuclideanSpace.single i_1 1) ^ 2) / 2 - ∫ (x : Space), VN x * f i x ^ 2 -/ rfl
  have c (x):∑ i,f i x^2=den f x := rfl
  have d:BB KC (fun x=>2*den f x) (fun x=>2*den f x)=4*BB KC (den f) (den f) := by
    simp only [BB,←integral_const_mul];congr 1;ext x;congr 1;ext y;/-> x y : Space  ⊢ 2 * den f x * (2 * den f y) * KC (x - y) = 4 * (den f x * den f y * KC (x - y)) -/ ring
  simp only [hartreeFock,oneSpin,electrostatic,enuc,vnuc,a,b,c,←two_mul,d,mul_left_comm (VN _),integral_const_mul,iden h wVN,two,sum_sub_distrib,←sum_div,Pi.mul_def]
  --> ⊢ 2 * (∑ i, gradientEnergy (f i) - (∑ i, ∑ i_1, BB KC (fun i_2 => f i i_2 * f i_1 i_2) fun i_2 => f i i_2 * f i_1 i_2) / 2) + (EN + 4 * BB KC (den f) (den f) / 2 - 2 * ∑ i, ∫ (x : Space), VN x * f i x ^ 2) = EN + 2 * (∑ i, gradientEnergy (f i) - ∑ i, ∫ (x : Space), VN x * f i x ^ 2) + (2 * BB KC (den f) (den f) - ∑ i, ∑ j, BB KC (fun x => f i x * f j x) fun x => f i x * f j x)
  ring
end
end

-- Module N
def N.Facts : Prop :=
  (∀ «a» : ℕ, «a» < (12 : ℕ) → (((0.1 : ℝ) ≤ (|(Numerics.«da» «a»)|)) ∧ (((|(Numerics.«da» «a»)|) ≤ (2 : ℝ)) ∧ (((Numerics.«db» «a») ≤ (20 : ℝ)) ∧ ((Numerics.«LL» «a») ≤ (10 : ℝ)))))) ∧
  (∀ «a» : ℕ, «a» < (13 : ℕ) → (∀ «k» : ℕ, «k» < (3 : ℕ) → (((|(Numerics.«RR» «a» «k»)|) ≤ (8 : ℝ)) ∧ ((|(Numerics.«dC» «a» «k»)|) ≤ (8 : ℝ))))) ∧
  (((Numerics.«da» (12 : ℕ)) = (0 : ℝ)) ∧ (((Numerics.«db» (12 : ℕ)) = (0 : ℝ)) ∧ (((Numerics.«dz» (12 : ℕ)) = (0 : ℝ)) ∧ ((Numerics.«dm») ≤ (-(1.3 : ℝ)))))) ∧
  (∀ «k» : ℕ, «k» < (64 : ℕ) → (∀ «j» : ℕ, «j» < (64 : ℕ) → (∀ «i» : ℕ, «i» < (64 : ℕ) → ((Numerics.«tree» (15 : ℕ) (((4 : ℝ) * ((Nat.cast «i» : ℝ))) - (126 : ℝ)) (((4 : ℝ) * ((Nat.cast «j» : ℝ))) - (126 : ℝ)) (((4 : ℝ) * ((Nat.cast «k» : ℝ))) - (126 : ℝ)) (2 : ℝ) (0 : ℝ) (0 : ℝ) (0 : ℝ) (0 : ℝ) (0 : ℝ)) = (0 : ℕ))))) ∧
  ((-(266.763 : ℝ)) ≤ Numerics.«LB») ∧
  True
section
section
open QM Numerics Finset Real
lemma btan (i t):ta i-tb i*t≤boys 0 t := by
  suffices boys 0 (tg i)+(tg i-t)*boys 1 (tg i)≤boys 0 t by unfold ta tb;/-> this : boys 0 (tg i) + (tg i - t) * boys 1 (tg i) ≤ boys 0 t  ⊢ boys 0 (tg i) + boys 1 (tg i) * tg i - boys 1 (tg i) * t ≤ boys 0 t -/ linarith
  generalize tg i=s
  --> s : ℝ  ⊢ boys 0 s + (s - t) * boys 1 s ≤ boys 0 t
  unfold boys
  rw [←intervalIntegral.integral_const_mul,←intervalIntegral.integral_add (Continuous.intervalIntegrable (by fun_prop) _ _) (Continuous.intervalIntegrable (by fun_prop) _ _)]
  refine intervalIntegral.integral_mono zero_le_one (Continuous.intervalIntegrable (by fun_prop) _ _) (Continuous.intervalIntegrable (by fun_prop) _ _) fun x=>?_
  --> x : ℝ  ⊢ … ≤ x ^ (2 * 0) * rexp (-t * x ^ 2)
  have:=mul_le_mul_of_nonneg_left (add_one_le_exp ((s-t)*x^2)) (exp_pos (-s*x^2)).le
  --> this : rexp (-s * x ^ 2) * ((s - t) * x ^ 2 + 1) ≤ rexp (-s * x ^ 2) * rexp ((s - t) * x ^ 2)
  rw [←exp_add] at this;dsimp only;ring_nf at this ⊢;/-> this : s * x ^ 2 * rexp (-(s * x ^ 2)) - x ^ 2 * rexp (-(s * x ^ 2)) * t + rexp (-(s * x ^ 2)) ≤ rexp (-(x ^ 2 * t))  ⊢ s * x ^ 2 * rexp (-(s * x ^ 2)) - x ^ 2 * rexp (-(s * x ^ 2)) * t + rexp (-(s * x ^ 2)) ≤ rexp (-(x ^ 2 * t)) -/ linarith
lemma lohi {u d h:ℝ} (a:|u-d|≤h):lo d h≤u^2∧u^2≤hi d h := by
  have:=abs_le.1 ((abs_abs_sub_abs_le u d).trans a)
  --> this : -h ≤ |u| - |d| ∧ |u| - |d| ≤ h
  rw [←sq_abs u]
  --> ⊢ lo d h ≤ |u| ^ 2 ∧ |u| ^ 2 ≤ hi d h
  exact ⟨pow_le_pow_left₀ (le_max_right _ _) (max_le (by linarith) (abs_nonneg _)) 2,pow_le_pow_left₀ (abs_nonneg _) (by linarith) 2⟩
noncomputable def ee (X:ℕ→ℝ) (a:ℕ):ℝ:=exp (db a-|da a| *∑ k∈range 3,(X k-dC a k)^2)
noncomputable def pp (X:ℕ→ℝ) (a:ℕ):ℝ:=ee X a/∑ b∈range 13,ee X b
lemma eep (X a):0<ee X a:=exp_pos _
lemma sep (X):0<∑ b∈range 13,ee X b:=sum_pos (fun _ _=>eep _ _) (by simp)
lemma pp1 (X):∑ a∈range 13,pp X a=1:=by simp only [pp,←sum_div,div_self (sep X).ne']
def Good (X:ℕ→ℝ) (V:ℝ):Prop:=∃ v:ℕ→ℝ,dm≤V-VN (pt X)+∑ a∈range 13,pp X a*(|dz a| *(1/‖pt X-pt (RR a)‖)-LL a-(∑ k∈range 3,(|da a| *(X k-dC a k)-v k)^2)/2)
def QQ (X:ℕ→ℝ) (c a b d K:ℝ):ℝ:=c+a*X 0+b*X 1+d*X 2-K*(X 0^2+X 1^2+X 2^2)
lemma avg {X u} {t:ℕ→ℝ} (h:0≤∑ a∈range 13,ee X a*(u+t a)):0≤u+∑ a∈range 13,pp X a*t a := by
  have:0≤∑ a∈range 13,pp X a*(u+t a):=by simpa only [pp,div_mul_eq_mul_div,←sum_div] using div_nonneg h (sep X).le
  simpa only [mul_add,sum_add_distrib,←sum_mul,pp1,one_mul] using this
lemma leafok {X:ℕ→ℝ} {V x y z h c gx gy gz K} (ne:∀a,0<‖pt X-pt (RR a)‖) (b:∀k∈range 3,|X k-vec x y z k|≤h) (q:QQ X c gx gy gz K≤V):leaf x y z h c gx gy gz K=0→Good X V := by
  unfold leaf
  intro H
  let w:=vec x y z
  let el (a):=exp (db a-|da a| *∑ k∈range 3,hi (w k-dC a k) h)
  let eh (a):=exp (db a-|da a| *∑ k∈range 3,lo (w k-dC a k) h)
  let S:=∑ a∈range 13,eh a
  let v (k):=(∑ a∈range 13,eh a*da a*(w k-dC a k))/S
  let rl (a):=√(∑ k∈range 3,lo (w k-RR a k) h)
  let s (a):=1/√(∑ k∈range 3,hi (w k-RR a k) h)
  let n (a):=ZZ a-el a/S*|dz a|
  let Q:=∑ k∈range 3,(K*w k^2-vec gx gy gz k*w k+|2*K*w k-vec gx gy gz k| *h+|K| *h^2)
  let er (a):=ZZ a*s a+(if n a≤0 then 0 else n a*(1/rl a-s a))
  let u:=c-Q-dm-∑ a∈range 13,er a
  let t (a):=u+(|dz a| *s a-LL a-(∑ k∈range 3,hi (|da a| *(w k-dC a k)-v k) (|da a| *h))/2)
  have H:(∑ a∈range 13,if n a≤0∨0<rl a then 0 else 1)=0∧0≤∑ a∈range 13,min (el a*t a) (eh a*t a) := by
    by_contra N;/-> N : ¬((∑ a ∈ range 13, if n a ≤ 0 ∨ 0 < rl a then 0 else 1) = 0 ∧ 0 ≤ ∑ a ∈ range 13, min (el a * t a) (eh a * t a))  ⊢ False -/ exact one_ne_zero ((if_neg N).symm.trans H)
  have D (C:ℕ→ℝ) (k) (m:k∈range 3):=lohi (u:=X k-C k) (d:=w k-C k) (h:=h) (by simpa using b k m)
  --> D : ∀ (C : ℕ → ℝ), ∀ k ∈ range 3, lo (w k - C k) h ≤ (X k - C k) ^ 2 ∧ (X k - C k) ^ 2 ≤ hi (w k - C k) h
  have L (C):=sum_le_sum fun k m=>(D C k m).1
  --> L : ∀ (C : ℕ → ℝ), ∑ i ∈ range 3, lo (w i - C i) h ≤ ∑ i ∈ range 3, (X i - C i) ^ 2
  have U (C):=sum_le_sum fun k m=>(D C k m).2
  --> U : ∀ (C : ℕ → ℝ), ∑ i ∈ range 3, (X i - C i) ^ 2 ≤ ∑ i ∈ range 3, hi (w i - C i) h
  have e1 (a):el a≤ee X a:=exp_le_exp.2 (sub_le_sub_left (mul_le_mul_of_nonneg_left (U _) (abs_nonneg _)) _)
  have e2 (a):ee X a≤eh a:=exp_le_exp.2 (sub_le_sub_left (mul_le_mul_of_nonneg_left (L _) (abs_nonneg _)) _)
  let I (a):=(∑ k∈range 3,(|da a| *(X k-dC a k)-v k)^2)/2
  have A:0≤u+∑ a∈range 13,pp X a*(|dz a| *s a-LL a-I a) := by
    refine avg (H.2.trans (sum_le_sum fun a _=>le_trans (b:=ee X a*t a) ?_ (mul_le_mul_of_nonneg_left ?_ (eep _ _).le)))
    --> a : ℕ;  x✝ : a ∈ range 13  ⊢ min (el a * t a) (eh a * t a) ≤ ee X a * t a
    · rcases le_total 0 (t a) with p|p
      --> p : 0 ≤ t a
      · exact min_le_of_left_le (mul_le_mul_of_nonneg_right (e1 a) p)
      --> p : t a ≤ 0
      · exact min_le_of_right_le (mul_le_mul_of_nonpos_right (e2 a) p)
    --> a : ℕ;  x✝ : a ∈ range 13  ⊢ t a ≤ u + (|dz a| * s a - LL a - I a)
    · dsimp only [t,I];gcongr with k m
      --> k : ℕ;  m : k ∈ range 3
      --> ⊢ (|da a| * (X k - dC a k) - v k) ^ 2 ≤ hi (|da a| * (w k - dC a k) - v k) (|da a| * h)
      refine (lohi ?_).2
      --> ⊢ ||da a| * (X k - dC a k) - v k - (|da a| * (w k - dC a k) - v k)| ≤ |da a| * h
      rw [sub_sub_sub_cancel_right,←mul_sub,sub_sub_sub_cancel_right,abs_mul,abs_abs]
      --> ⊢ |da a| * |X k - w k| ≤ |da a| * h
      exact mul_le_mul_of_nonneg_left (b k m) (abs_nonneg _)
  have B (a) (ma:a∈range 13):pp X a*(|dz a| *s a-LL a-I a)+ZZ a*(1/‖pt X-pt (RR a)‖)≤er a+pp X a*(|dz a| *(1/‖pt X-pt (RR a)‖)-LL a-I a) := by
    have r:s a≤1/‖pt X-pt (RR a)‖:=one_div_le_one_div_of_le (ne a) (by rw [nrm];/-> ⊢ √(∑ k ∈ range 3, (X k - RR a k) ^ 2) ≤ √(∑ k ∈ range 3, hi (w k - RR a k) h) -/ exact sqrt_le_sqrt (U _))
    have p:el a/S≤pp X a:=div_le_div₀ (eep _ _).le (e1 a) (sep X) (sum_le_sum fun a _=>e2 a)
    have p:ZZ a-pp X a*|dz a|≤n a:=sub_le_sub_left (mul_le_mul_of_nonneg_right p (abs_nonneg _)) _
    have p:=mul_le_mul_of_nonneg_right p (sub_nonneg.2 r)
    --> p : (ZZ a - pp X a * |dz a|) * (1 / ‖pt X - pt (RR a)‖ - s a) ≤ n a * (1 / ‖pt X - pt (RR a)‖ - s a)
    dsimp only [er];split_ifs with N
    --> N : n a ≤ 0  ⊢ … ≤ ZZ a * s a + 0 + …
    · linarith only [p,mul_le_mul_of_nonpos_left r N]
    --> N : ¬n a ≤ 0  ⊢ … ≤ ZZ a * s a + n a * (1 / rl a - s a) + …
    have o:0<rl a:=by simpa [N] using sum_eq_zero_iff.1 H.1 a ma
    have:1/‖pt X-pt (RR a)‖≤1/rl a:=one_div_le_one_div_of_le o (by rw [nrm];/-> ⊢ rl a ≤ √(∑ k ∈ range 3, (X k - RR a k) ^ 2) -/ exact sqrt_le_sqrt (L _))
    linarith only [p,mul_le_mul_of_nonneg_left this (not_le.1 N).le]
  have B:=sum_le_sum B
  --> B : ∑ i ∈ range 13, (pp X i * (|dz i| * s i - LL i - I i) + ZZ i * (1 / ‖pt X - pt (RR i)‖)) ≤ ∑ i ∈ range 13, (er i + pp X i * (|dz i| * (1 / ‖pt X - pt (RR i)‖) - LL i - I i))
  rw [sum_add_distrib,sum_add_distrib] at B
  --> B : ∑ x ∈ range 13, pp X x * (|dz x| * s x - LL x - I x) + ∑ x ∈ range 13, ZZ x * (1 / ‖pt X - pt (RR x)‖) ≤ ∑ x ∈ range 13, er x + ∑ x ∈ range 13, pp X x * (|dz x| * (1 / ‖pt X - pt (RR x)‖) - LL x - I x)
  have C:∑ k∈range 3,(K*X k^2-vec gx gy gz k*X k)≤Q := by
    refine sum_le_sum fun k m=>?_
    --> k : ℕ;  m : k ∈ range 3
    --> ⊢ K * X k ^ 2 - vec gx gy gz k * X k ≤ K * w k ^ 2 - vec gx gy gz k * w k + |2 * K * w k - vec gx gy gz k| * h + |K| * h ^ 2
    have b:|X k-w k|≤h:=b k m
    have p:(2*K*w k-vec gx gy gz k)*(X k-w k)≤|2*K*w k-vec gx gy gz k| *h:=(le_abs_self _).trans (by rw [abs_mul];/-> ⊢ |2 * K * w k - vec gx gy gz k| * |X k - w k| ≤ |2 * K * w k - vec gx gy gz k| * h -/ gcongr)
    have r:K*(X k-w k)^2≤|K| *h^2:=(le_abs_self _).trans (by rw [abs_mul,abs_pow];/-> ⊢ |K| * |X k - w k| ^ 2 ≤ |K| * h ^ 2 -/ gcongr)
    linarith only [p,r]
  norm_num [sum_range_succ,vec] at C
  --> C : K * X 0 ^ 2 + K * X 1 ^ 2 + K * X 2 ^ 2 ≤ Q + (gx * X 0 + gy * X 1 + gz * X 2)
  refine ⟨v,?_⟩
  --> ⊢ dm ≤ V - VN (pt X) + ∑ a ∈ range 13, pp X a * (|dz a| * (1 / ‖pt X - pt (RR a)‖) - LL a - (∑ k ∈ range 3, (|da a| * (X k - dC a k) - v k) ^ 2) / 2)
  dsimp only [u,I,QQ,VN] at A B q ⊢
  --> q : c + gx * X 0 + gy * X 1 + gz * X 2 - K * (X 0 ^ 2 + X 1 ^ 2 + X 2 ^ 2) ≤ V
  --> A : 0 ≤ c - Q - dm - ∑ a ∈ range 13, er a + ∑ a ∈ range 13, pp X a * (|dz a| * s a - LL a - (∑ k ∈ range 3, (|da a| * (X k - dC a k) - v k) ^ 2) / 2)
  --> B : ∑ x ∈ range 13, pp X x * (|dz x| * s x - LL x - (∑ k ∈ range 3, (|da x| * (X k - dC x k) - v k) ^ 2) / 2) + … ≤ ∑ x ∈ range 13, er x + ∑ x ∈ range 13, pp X x * (… - (∑ k ∈ range 3, (|da x| * (X k - dC x k) - v k) ^ 2) / 2)
  --> ⊢ dm ≤ V - ∑ a ∈ range 13, ZZ a * (1 / ‖pt X - pt (RR a)‖) + …
  linarith only [A,B,C,q]
noncomputable def VH (X:ℕ→ℝ):ℝ:=∑ j∈range 240,∑ s∈range 2,ka j s*boys 0 (al j s*∑ k∈range 3,(dP j k-X k)^2)
lemma kap (j s):0≤ka j s:=by unfold ka;/-> ⊢ 0 ≤ |dq j| * (2 * √(al j s) / √π) -/ positivity
lemma VHp (X):0≤VH X:=sum_nonneg fun _ _=>sum_nonneg fun _ _=>mul_nonneg (kap _ _) (boys_nonneg _ _)
lemma treeok {X:ℕ→ℝ} (ne:∀a,0<‖pt X-pt (RR a)‖) (d):∀x y z h c gx gy gz K,|X 0-x|≤h→|X 1-y|≤h→|X 2-z|≤h→QQ X c gx gy gz K≤VH X→tree d x y z h c gx gy gz K=0→Good X (VH X) := by
  induction d with
  --> ⊢ ∀ (x y z h c gx gy gz K : ℝ), |X 0 - x| ≤ h → |X 1 - y| ≤ h → |X 2 - z| ≤ h → QQ X c gx gy gz K ≤ VH X → tree 0 x y z h c gx gy gz K = 0 → Good X (VH X)
  | zero => intro x y z h c gx gy gz K _ _ _ _;rw [tree];/-> x y z h c gx gy gz K : ℝ;  a✝³ : |X 0 - x| ≤ h;  a✝² : |X 1 - y| ≤ h;  a✝¹ : |X 2 - z| ≤ h;  a✝ : QQ X c gx gy gz K ≤ VH X  ⊢ (long) -/ simp
  | succ d ih =>
  --> ih : ∀ (x y z h c gx gy gz K : ℝ), |X 0 - x| ≤ h → |X 1 - y| ≤ h → |X 2 - z| ≤ h → QQ X c gx gy gz K ≤ VH X → tree d x y z h c gx gy gz K = 0 → Good X (VH X)
  --> ⊢ ∀ (x y z h c gx gy gz K : ℝ), |X 0 - x| ≤ h → |X 1 - y| ≤ h → |X 2 - z| ≤ h → QQ X c gx gy gz K ≤ VH X → tree (d + 1) x y z h c gx gy gz K = 0 → Good X (VH X)
  intro x y z h c gx gy gz K a b e q
  --> x y z h c gx gy gz K : ℝ;  a : |X 0 - x| ≤ h;  b : |X 1 - y| ≤ h;  e : |X 2 - z| ≤ h
  --> q : QQ X c gx gy gz K ≤ VH X
  rw [tree.eq_def]
  extract_lets ix m c2 g K2
  --> ix : ℕ → ℕ → ℕ;  m : ℕ → ℕ → ℝ;  c2 : ℝ;  g : ℕ → ℝ;  K2 : ℝ
  --> ⊢ (if d + 1 = 0 then 1 else if leaf x y z h c2 (g 0) (g 1) (g 2) K2 = 0 then 0 else ∑ i ∈ range 2, ∑ j ∈ range 2, ∑ k ∈ range 2, tree (d + 1 - 1) (x - h / 2 + ↑i * h) (y - h / 2 + ↑j * h) (z - h / 2 + ↑k * h) (h / 2) c2 (g 0) (g 1) (g 2) K2) = 0 → Good X (VH X)
  have Q:QQ X c2 (g 0) (g 1) (g 2) K2≤VH X := by
    by_cases p:9<d+1
    --> p : 9 < d + 1
    · simp only [c2,g,K2,if_pos p,QQ,VH,sum_mul,←sum_add_distrib,←sum_sub_distrib]
      --> ⊢ ∑ x ∈ range 240, ∑ x_1 ∈ range 2, (ka x x_1 * ta (ix x x_1) - m x x_1 * (dP x 0 ^ 2 + dP x 1 ^ 2 + dP x 2 ^ 2) + 2 * m x x_1 * dP x 0 * X 0 + 2 * m x x_1 * dP x 1 * X 1 + 2 * m x x_1 * dP x 2 * X 2 - m x x_1 * (X 0 ^ 2 + X 1 ^ 2 + X 2 ^ 2)) ≤ ∑ j ∈ range 240, ∑ s ∈ range 2, ka j s * boys 0 (al j s * ∑ k ∈ range 3, (dP j k - X k) ^ 2)
      refine sum_le_sum fun j _=>sum_le_sum fun s _=>le_trans (le_of_eq ?_) (mul_le_mul_of_nonneg_left (btan (ix j s) _) (kap j s))
      --> j : ℕ;  x✝¹ : j ∈ range 240;  s : ℕ;  x✝ : s ∈ range 2
      --> ⊢ ka j s * ta (ix j s) - m j s * (dP j 0 ^ 2 + dP j 1 ^ 2 + dP j 2 ^ 2) + 2 * m j s * dP j 0 * X 0 + 2 * m j s * dP j 1 * X 1 + 2 * m j s * dP j 2 * X 2 - m j s * (X 0 ^ 2 + X 1 ^ 2 + X 2 ^ 2) = ka j s * (ta (ix j s) - tb (ix j s) * …)
      simp only [m,sum_range_succ,sum_range_zero];/-> ⊢ ka j s * ta (ix j s) - ka j s * tb (ix j s) * al j s * … + 2 * (ka j s * tb (ix j s) * al j s) * dP j 0 * X 0 + 2 * (ka j s * tb (ix j s) * al j s) * dP j 1 * X 1 + 2 * (ka j s * tb (ix j s) * al j s) * dP j 2 * X 2 - ka j s * tb (ix j s) * al j s * (X 0 ^ 2 + X 1 ^ 2 + X 2 ^ 2) = ka j s * (ta (ix j s) - tb (ix j s) * (al j s * (0 + (dP j 0 - X 0) ^ 2 + (dP j 1 - X 1) ^ 2 + (dP j 2 - X 2) ^ 2))) -/ ring
    --> p : ¬9 < d + 1
    · simp only [c2,g,K2,if_neg p];/-> ⊢ QQ X c (vec gx gy gz 0) (vec gx gy gz 1) (vec gx gy gz 2) K ≤ VH X -/ exact q
  clear_value c2 g K2
  rw [if_neg (by omega)]
  --> ⊢ (if … then 0 else …) = 0 → Good X (VH X)
  split_ifs with l
  --> l : leaf x y z h c2 (g 0) (g 1) (g 2) K2 = 0  ⊢ 0 = 0 → Good X (VH X)
  · refine fun _=>leafok ne (fun k _=>?_) Q l
    --> x✝¹ : 0 = 0;  k : ℕ;  x✝ : k ∈ range 3  ⊢ |X k - vec x y z k| ≤ h
    have:k<3:=mem_range.1 ‹_›
    interval_cases k <;> assumption
  --> l : ¬leaf x y z h c2 (g 0) (g 1) (g 2) K2 = 0  ⊢ … = 0 → Good X (VH X)
  have s {u x:ℝ} (a:|u-x|≤h):∃ i∈range 2,|u-(x-h/2+(i:ℕ)*h)|≤h/2 := by
    rw [abs_le] at a
    --> a : -h ≤ u - x ∧ u - x ≤ h
    rcases le_total u x with p|p
    --> p : u ≤ x
    · exact ⟨0,by simp,by rw [abs_le];push_cast;/-> ⊢ -(h / 2) ≤ u - (x - h / 2 + 0 * h) ∧ u - (x - h / 2 + 0 * h) ≤ h / 2 -/ constructor <;> linarith⟩
    --> p : x ≤ u
    · exact ⟨1,by simp,by rw [abs_le];push_cast;/-> ⊢ -(h / 2) ≤ u - (x - h / 2 + 1 * h) ∧ u - (x - h / 2 + 1 * h) ≤ h / 2 -/ constructor <;> linarith⟩
  obtain ⟨i,mi,a⟩:=s a;obtain ⟨j,mj,b⟩:=s b;obtain ⟨k,mk,e⟩:=s e
  --> i : ℕ;  mi : i ∈ range 2;  a : |X 0 - (x - h / 2 + ↑i * h)| ≤ h / 2;  j : ℕ;  mj : j ∈ range 2
  --> b : |X 1 - (y - h / 2 + ↑j * h)| ≤ h / 2;  k : ℕ;  mk : k ∈ range 2
  --> e : |X 2 - (z - h / 2 + ↑k * h)| ≤ h / 2
  simp only [sum_eq_zero_iff]
  --> ⊢ (∀ i ∈ range 2, ∀ i_1 ∈ range 2, ∀ i_2 ∈ range 2, tree (d + 1 - 1) (x - h / 2 + ↑i * h) (y - h / 2 + ↑i_1 * h) (z - h / 2 + ↑i_2 * h) (h / 2) c2 (g 0) (g 1) (g 2) K2 = 0) → Good X (VH X)
  exact fun H=>ih _ _ _ _ _ _ _ _ _ a b e Q (H i mi j mj k mk)
lemma good (F:N.Facts) {X:ℕ→ℝ} (ne:∀a,0<‖pt X-pt (RR a)‖):Good X (VH X) := by
  obtain ⟨f1,f2,f3,f4,-⟩:=F
  --> f1 : ∀ a < 12, 0.1 ≤ |da a| ∧ |da a| ≤ 2 ∧ db a ≤ 20 ∧ LL a ≤ 10
  --> f2 : ∀ a < 13, ∀ k < 3, |RR a k| ≤ 8 ∧ |dC a k| ≤ 8
  --> f3 : da 12 = 0 ∧ db 12 = 0 ∧ dz 12 = 0 ∧ dm ≤ -1.3
  --> f4 : ∀ k < 64, ∀ j < 64, ∀ i < 64, tree 15 (4 * ↑i - 126) (4 * ↑j - 126) (4 * ↑k - 126) 2 0 0 0 0 0 = 0
  by_cases h:∀k<3,|X k|<128
  --> h : ∀ k < 3, |X k| < 128
  · have s {u:ℝ} (a:|u|<128):∃ i:ℕ,i<64∧|u-(4*i-126)|≤2 := by
      rw [abs_lt] at a
      --> a : -128 < u ∧ u < 128
      have p:0≤(u+128)/4:=by linarith
      have:=Nat.floor_le p;have:=Nat.lt_floor_add_one ((u+128)/4)
      --> this✝ : ↑⌊(u + 128) / 4⌋₊ ≤ (u + 128) / 4;  this : (u + 128) / 4 < ↑⌊(u + 128) / 4⌋₊ + 1
      exact ⟨⌊(u+128)/4⌋₊,(Nat.floor_lt p).2 (by push_cast;linarith),abs_le.2 ⟨by linarith,by linarith⟩⟩
    obtain ⟨i,mi,a⟩:=s (h 0 (by simp));obtain ⟨j,mj,b⟩:=s (h 1 (by simp));obtain ⟨k,mk,e⟩:=s (h 2 (by simp))
    --> i : ℕ;  mi : i < 64;  a : |X 0 - (4 * ↑i - 126)| ≤ 2;  j : ℕ;  mj : j < 64
    --> b : |X 1 - (4 * ↑j - 126)| ≤ 2;  k : ℕ;  mk : k < 64;  e : |X 2 - (4 * ↑k - 126)| ≤ 2
    exact treeok ne 15 _ _ _ _ 0 0 0 0 0 a b e (by simpa [QQ] using VHp X) (f4 k (by simpa using mk) j (by simpa using mj) i (by simpa using mi))
  --> h : ¬∀ k < 3, |X k| < 128
  clear f4
  push Not at h
  --> h : ∃ k < 3, 128 ≤ |X k|
  obtain ⟨k,mk,h⟩:=h
  --> k : ℕ;  mk : k < 3;  h : 128 ≤ |X k|
  have r (C:ℕ→ℝ) (c:|C k|≤8):120^2≤∑ k∈range 3,(X k-C k)^2 := by
    refine le_trans ?_ (single_le_sum (f:=fun k=>(X k-C k)^2) (fun _ _=>sq_nonneg _) (mem_range.2 mk))
    --> ⊢ 120 ^ 2 ≤ (X k - C k) ^ 2
    rw [←sq_abs (_-_)];gcongr;/-> ⊢ 120 ≤ |X k - C k| -/ linarith [abs_sub_abs_le_abs_sub (X k) (C k)]
  have v:VN (pt X)≤0.3 := by
    refine le_trans (b:=∑ a∈range 13,ZZ a*(1/120)) (sum_le_sum fun a m=>mul_le_mul_of_nonneg_left (one_div_le_one_div_of_le (by simp) ?_) ?_) (by norm_num [sum_range_succ,ZZ])
    --> a : ℕ;  m : a ∈ range 13  ⊢ 120 ≤ ‖pt X - pt (RR a)‖
    · rw [nrm];/-> ⊢ 120 ≤ √(∑ k ∈ range 3, (X k - RR a k) ^ 2) -/ exact le_sqrt_of_sq_le (r _ (f2 a (by simpa using m) k (by simpa using mk)).1)
    --> a : ℕ;  m : a ∈ range 13  ⊢ 0 ≤ ZZ a
    · have:=mem_range.1 m;/-> this : a < 13 -/ interval_cases a <;> simp [ZZ]
  obtain ⟨z1,z2,z3,z4⟩:=f3
  --> z1 : da 12 = 0;  z2 : db 12 = 0;  z3 : dz 12 = 0;  z4 : dm ≤ -1.3
  let t (a):=|dz a| *(1/‖pt X-pt (RR a)‖)-LL a-(∑ k∈range 3,(|da a| *(X k-dC a k)-0)^2)/2
  have B (a) (m:a∈range 12):-1/12≤ee X a*(1+t a) := by
    obtain ⟨a1,a2,a3,a4⟩:=f1 a (by simpa using m)
    --> a1 : 0.1 ≤ |da a|;  a2 : |da a| ≤ 2;  a3 : db a ≤ 20;  a4 : LL a ≤ 10
    have m':a<13:=by have:=mem_range.1 m;/-> this : a < 12 -/ omega
    have R:=r _ (f2 a (by simpa using m') k (by simpa using mk)).2
    --> R : 120 ^ 2 ≤ ∑ k ∈ range 3, (X k - dC a k) ^ 2
    simp only [t,ee,sub_zero,mul_pow,←mul_sum]
    --> ⊢ -1 / 12 ≤ rexp (db a - |da a| * ∑ k ∈ range 3, (X k - dC a k) ^ 2) * (1 + (|dz a| * (1 / ‖pt X - pt (RR a)‖) - LL a - (|da a| ^ 2 * ∑ i ∈ range 3, (X i - dC a i) ^ 2) / 2))
    generalize ∑ k∈range 3,(X k-dC a k)^2=u at R ⊢
    --> u : ℝ;  R : 120 ^ 2 ≤ u
    --> ⊢ -1 / 12 ≤ rexp (db a - |da a| * u) * (1 + (|dz a| * (1 / ‖pt X - pt (RR a)‖) - LL a - |da a| ^ 2 * u / 2))
    have p:0≤|dz a| *(1/‖pt X-pt (RR a)‖):=by positivity
    have Y:1000≤|da a| *u:=by nlinarith only [a1,R]
    refine le_trans ?_ (mul_le_mul_of_nonneg_left (b:=-(10+|da a| *u)) (by nlinarith only [p,Y,a2,a4]) (exp_pos _).le)
    --> ⊢ -1 / 12 ≤ rexp (db a - |da a| * u) * -(10 + |da a| * u)
    generalize |da a| *u=y at Y ⊢
    --> y : ℝ;  Y : 1000 ≤ y  ⊢ -1 / 12 ≤ rexp (db a - y) * -(10 + y)
    have e:=(quadratic_le_exp_of_nonneg (x:=y/2) (by linarith)).trans (exp_le_exp.2 (show y/2≤y-db a by linarith))
    --> e : 1 + y / 2 + (y / 2) ^ 2 / 2 ≤ rexp (y - db a)
    rw [←neg_sub y,exp_neg,le_inv_mul_iff₀ (exp_pos _)];/-> ⊢ rexp (y - db a) * (-1 / 12) ≤ -(10 + y) -/ nlinarith only [e,Y]
  have A:0≤1+∑ a∈range 13,pp X a*t a := by
    apply avg
    --> ⊢ 0 ≤ ∑ a ∈ range 13, ee X a * (1 + t a)
    have B:=sum_le_sum B
    --> B : ∑ i ∈ range 12, -1 / 12 ≤ ∑ i ∈ range 12, ee X i * (1 + t i)
    have:ee X 12*(1+t 12)=1:=by simp [ee,t,LL,z1,z2,z3]
    rw [sum_range_succ,this];norm_num at B;/-> B : -1 ≤ ∑ i ∈ range 12, ee X i * (1 + t i)  ⊢ 0 ≤ ∑ x ∈ range 12, ee X x * (1 + t x) + 1 -/ linarith only [B]
  refine ⟨fun _=>0,?_⟩
  --> ⊢ dm ≤ VH X - VN (pt X) + ∑ a ∈ range 13, pp X a * (|dz a| * (1 / ‖pt X - pt (RR a)‖) - LL a - (∑ k ∈ range 3, (|da a| * (X k - dC a k) - (fun x => 0) k) ^ 2) / 2)
  dsimp only [t] at A ⊢;/-> A : 0 ≤ 1 + ∑ a ∈ range 13, pp X a * (|dz a| * (1 / ‖pt X - pt (RR a)‖) - LL a - (∑ k ∈ range 3, (|da a| * (X k - dC a k) - 0) ^ 2) / 2)  ⊢ dm ≤ VH X - VN (pt X) + ∑ a ∈ range 13, pp X a * (… - (∑ k ∈ range 3, (|da a| * (X k - dC a k) - 0) ^ 2) / 2) -/ linarith only [A,v,z4,VHp X]
end
end

-- Module L
section
section
open QM Numerics Finset Real
lemma exch {f:Fin 18→Space→ℝ} (T:∀i,Trial (f i)) (o:AreOrbitals f) (w):BB KC (den f) (den f)+BB (KS w) (den f) (den f)-18*(2*√w/√π)≤two f := by
  let c:=2*√w/√π
  have wc:Weight fun _:Space=>c:=by fun_prop
  --> wc : Weight fun x => c
  have R (i j):Rapid fun x=>f i x*f j x:=by fun_prop
  have r:=rden T
  --> r : Rapid (den f)
  have G {K:Space→ℝ} (k:Weight K):Integrable (fun z:Space×Space=>K (z.1-z.2)*(∑ i,f i z.1*f i z.2)^2) (volume.prod volume)∧∫ z:Space×Space,K (z.1-z.2)*(∑ i,f i z.1*f i z.2)^2 ∂volume.prod volume=∑ i,∑ j,BB K (fun x=>f i x*f j x) (fun x=>f i x*f j x) := by
    have I (i j):=HermiteGaussian.integrable_pair k (R i j) (R i j)
    --> I : ∀ (i j : Fin 18), Integrable (fun z => K (z.1 - z.2) * (f i z.1 * f j z.1 * (f i z.2 * f j z.2))) (volume.prod volume)
    have J (i):=integrable_finsetSum univ fun j _=>I i j
    --> J : ∀ (i : Fin 18), Integrable (fun a => ∑ i_1, K (a.1 - a.2) * (f i a.1 * f i_1 a.1 * (f i a.2 * f i_1 a.2))) (volume.prod volume)
    have e (x y):(∑ i,f i x*f i y)^2=∑ i,∑ j,f i x*f j x*(f i y*f j y):=by simp only [sq,sum_mul_sum,mul_mul_mul_comm]
    simp only [e,mul_sum]
    --> ⊢ Integrable (fun z => ∑ x, ∑ i, K (z.1 - z.2) * (f x z.1 * f i z.1 * (f x z.2 * f i z.2))) (volume.prod volume) ∧ ∫ (z : Space × Space), ∑ x, ∑ i, K (z.1 - z.2) * (f x z.1 * f i z.1 * (f x z.2 * f i z.2)) ∂volume.prod volume = …
    refine ⟨integrable_finsetSum _ fun i _=>J i,?_⟩
    --> ⊢ ∫ (z : Space × Space), ∑ x, ∑ i, K (z.1 - z.2) * (f x z.1 * f i z.1 * (f x z.2 * f i z.2)) ∂volume.prod volume = ∑ i, ∑ j, BB K (fun x => f i x * f j x) fun x => f i x * f j x
    rw [integral_finsetSum _ fun i _=>J i];refine sum_congr rfl fun i _=>?_
    --> i : Fin 18;  x✝ : i ∈ univ
    --> ⊢ ∫ (a : Space × Space), ∑ i_1, K (a.1 - a.2) * (f i a.1 * f i_1 a.1 * (f i a.2 * f i_1 a.2)) ∂volume.prod volume = …
    rw [integral_finsetSum _ fun j _=>I i j];/-> ⊢ ∑ i_1, ∫ (a : Space × Space), … ∂volume.prod volume = … -/ exact sum_congr rfl fun j _=>(BBp k (R i j) (R i j)).symm
  have a:=HermiteGaussian.integrable_pair wKC r r
  --> a : Integrable (fun z => KC (z.1 - z.2) * (den f z.1 * den f z.2)) (volume.prod volume)
  have b:=HermiteGaussian.integrable_pair (wKS w) r r
  --> b : Integrable (fun z => KS w (z.1 - z.2) * (den f z.1 * den f z.2)) (volume.prod volume)
  have ne:∀ᵐ z:Space×Space ∂volume.prod volume,z.2≠z.1:=(Measure.ae_prod_iff_ae_ae (measurableSet_eq_fun measurable_snd measurable_fst).compl).2 (.of_forall fun x=>volume.ae_ne x)
  have H:=integral_mono_ae ((G wKC).1.add b) ((G wc).1.add a) (by
    --> ⊢ ((fun z => KC (z.1 - z.2) * (∑ i, f i z.1 * f i z.2) ^ 2) + fun z => KS w (z.1 - z.2) * (den f z.1 * den f z.2)) ≤ᵐ[volume.prod volume] (fun z => c * (∑ i, f i z.1 * f i z.2) ^ 2) + fun z => KC (z.1 - z.2) * (den f z.1 * den f z.2)
    filter_upwards [ne] with z n
    --> z : Space × Space;  n : z.2 ≠ z.1
    --> ⊢ ((fun z => KC (z.1 - z.2) * (∑ i, f i z.1 * f i z.2) ^ 2) + fun z => KS w (z.1 - z.2) * (den f z.1 * den f z.2)) z ≤ ((fun z => c * (∑ i, f i z.1 * f i z.2) ^ 2) + fun z => KC (z.1 - z.2) * (den f z.1 * den f z.2)) z
    have p:KS w (z.1-z.2)≤KC (z.1-z.2):=softCoulomb_le _ (norm_pos_iff.2 (sub_ne_zero.2 n.symm))
    have q:KS w (z.1-z.2)≤c:=(le_abs_self _).trans (abs_softCoulomb_le (sqrt_nonneg _) _)
    have s:(∑ i,f i z.1*f i z.2)^2≤den f z.1*den f z.2:=sum_mul_sq_le_sq_mul_sq _ _ _
    simp only [Pi.add_apply];/-> ⊢ … + … ≤ c * (∑ i, f i z.1 * f i z.2) ^ 2 + … -/ nlinarith only [p,q,s,sq_nonneg (∑ i,f i z.1*f i z.2)])
  --> H : ∫ (x : Space × Space), ((fun z => KC (z.1 - z.2) * (∑ i, f i z.1 * f i z.2) ^ 2) + fun z => KS w (z.1 - z.2) * (den f z.1 * den f z.2)) x ∂volume.prod volume ≤ ∫ (x : Space × Space), ((fun z => c * (∑ i, f i z.1 * f i z.2) ^ 2) + fun z => KC (z.1 - z.2) * (den f z.1 * den f z.2)) x ∂volume.prod volume
  rw [integral_add' (G wKC).1 b,integral_add' (G wc).1 a,(G wKC).2,(G wc).2,←BBp wKC r r,←BBp (wKS w) r r] at H
  --> H : (∑ i, ∑ j, BB KC (fun x => f i x * f j x) fun x => f i x * f j x) + BB (KS w) (den f) (den f) ≤ (∑ i, ∑ j, BB (fun x => c) (fun x => f i x * f j x) fun x => f i x * f j x) + BB KC (den f) (den f)
  have e:∑ i,∑ j,BB (fun _=>c) (fun x=>f i x*f j x) (fun x=>f i x*f j x)=18*c := by
    simp only [BB,integral_mul_const,integral_const_mul,o.2];/-> ⊢ ∑ x, ∑ j, ((if x = j then 1 else 0) * if x = j then 1 else 0) * c = 18 * c -/ simp
  --> e : (∑ i, ∑ j, BB (fun x => c) (fun x => f i x * f j x) fun x => f i x * f j x) = 18 * c
  rw [e] at H;unfold two;/-> H : … ≤ 18 * c + BB KC (den f) (den f)  ⊢ … ≤ 2 * BB KC (den f) (den f) - ∑ i, ∑ j, BB KC (fun x => f i x * f j x) fun x => f i x * f j x -/ linarith only [H]
lemma tang {K f g} (k:Weight K) (a:Rapid f) (b:Rapid g) (s:∀x y,K (x-y)=K (y-x)) (p:∀f,Rapid f→0≤BB K f f):2*BB K f g-BB K g g≤BB K f f := by
  have R:∀i,Rapid (![f,g] i):=Fin.forall_fin_two.2 ⟨a,b⟩
  have H:=p (fun x=>∑ i,![1,-1] i*![f,g] i x) (Rapid.sum _ fun i _=>(R i).const_mul _)
  --> H : 0 ≤ BB K (fun x => ∑ i, ![1, -1] i * ![f, g] i x) fun x => ∑ i, ![1, -1] i * ![f, g] i x
  rw [BBs k _ _ _ _ R R] at H
  --> H : 0 ≤ ∑ i, ![1, -1] i * ∑ j, ![1, -1] j * BB K (![f, g] i) (![f, g] j)
  have:BB K g f=BB K f g := by
    rw [BBp k a b,BBp k b a,←integral_prod_swap];congr 1;ext z;simp only [Prod.fst_swap,Prod.snd_swap];rw [s];/-> z : Space × Space  ⊢ K (z.1 - z.2) * (g z.2 * f z.1) = K (z.1 - z.2) * (f z.1 * g z.2) -/ ring
  simp [Fin.sum_univ_two] at H;/-> H : 0 ≤ BB K f f + -BB K f g + (BB K g g + -BB K g f) -/ linarith
lemma hart {K f} (k:Weight K) (a:Rapid f) (s:∀x y,K (x-y)=K (y-x)) (p:∀f,Rapid f→0≤BB K f f) (c:ℝ→ℝ) (e:∀p,0<p→∀P C,∫ x,K (x-C)*GG p P x=ph (c p) (‖P-C‖^2)) (I:Finset ℕ):
  2*(∑ j∈I,|dq j| *∫ x,ph (c (exp (ds j))) (‖pt (dP j)-x‖^2)*f x)-∑ i∈I,|dq i| *∑ j∈I,|dq j| *ph (c (cmb (exp (ds i)) (exp (ds j)))) (∑ k∈range 3,(dP i k-dP j k)^2)≤BB K f f := by
  have R (j):=rGG (exp_pos (ds j)) (pt (dP j))
  --> R : ∀ (j : ℕ), Rapid (GG (rexp (ds j)) (pt (dP j)))
  have H:=tang k a (Rapid.sum I fun j _=>(R j).const_mul |dq j|) s p
  --> H : ((2 * BB K f fun x => ∑ i ∈ I, |dq i| * GG (rexp (ds i)) (pt (dP i)) x) - BB K (fun x => ∑ i ∈ I, |dq i| * GG (rexp (ds i)) (pt (dP i)) x) fun x => ∑ i ∈ I, |dq i| * GG (rexp (ds i)) (pt (dP i)) x) ≤ BB K f f
  have B:=BBs k ({0}:Finset ℕ) I (fun _=>1) (fun j=>|dq j|) (fun _=>a) R
  --> B : (BB K (fun x => ∑ i ∈ {0}, 1 * f x) fun x => ∑ i ∈ I, |dq i| * GG (rexp (ds i)) (pt (dP i)) x) = ∑ i ∈ {0}, 1 * ∑ j ∈ I, |dq j| * BB K f (GG (rexp (ds j)) (pt (dP j)))
  simp only [sum_singleton,one_mul] at B
  --> B : (BB K (fun x => f x) …) = …
  rw [BBs k _ _ _ _ R R,B] at H
  --> H : 2 * ∑ j ∈ I, |dq j| * BB K f (GG (rexp (ds j)) (pt (dP j))) - ∑ i ∈ I, |dq i| * ∑ j ∈ I, |dq j| * BB K (GG (rexp (ds i)) (pt (dP i))) (GG (rexp (ds j)) (pt (dP j))) ≤ BB K f f
  have E (t P):BB K f (GG (exp t) P)=∫ x,ph (c (exp t)) (‖P-x‖^2)*f x := by
    simp only [←e _ (exp_pos _),←integral_mul_const,BB];congr 1;ext x;congr 1;ext y;rw [s];/-> x y : Space  ⊢ f x * GG (rexp t) P y * K (y - x) = K (y - x) * GG (rexp t) P y * f x -/ ring
  simpa only [E,BBG k (exp_pos _) (exp_pos _),e _ (cpos (exp_pos _) (exp_pos _)),nsq] using H
noncomputable def lg (a:ℕ) (x:Space):ℝ:=db a-|da a| *‖x-pt (dC a)‖^2
noncomputable def ls (x:Space):ℝ:=log (∑ a∈range 13,exp (lg a x))
noncomputable def chi (a:ℕ) (x:Space):ℝ:=exp ((lg a x-ls x)/2)
lemma slg (a):ContDiff ℝ (⊤:ℕ∞) (lg a):=contDiff_const.sub (contDiff_const.mul ((contDiff_id.sub contDiff_const).norm_sq ℝ))
lemma sls:ContDiff ℝ (⊤:ℕ∞) ls:=(ContDiff.sum fun a _=>(slg a).exp).log fun _=>(sum_pos (fun _ _=>exp_pos _) (by simp)).ne'
lemma schi (a):ContDiff ℝ (⊤:ℕ∞) (chi a):=(((slg a).sub sls).div_const 2).exp
lemma chi2 (a X):chi a (pt X)^2=pp X a := by
  rw [chi,sq,←exp_add,add_halves,exp_sub,ls,exp_log (sum_pos (fun _ _=>exp_pos _) (by simp))];/-> ⊢ rexp (lg a (pt X)) / ∑ i ∈ range 13, rexp (lg i (pt X)) = pp X a -/ simp only [lg,nsq,pp,ee]
lemma chi1 (x):∑ a∈range 13,chi a x^2=1:=by rw [←pt_co x];/-> ⊢ ∑ a ∈ range 13, chi a (pt (co x)) ^ 2 = 1 -/ simp only [chi2,pp1]
lemma tchi {f} (t:Test f) (a):Test fun x=>chi a x*f x:=⟨(schi a).mul t.1,t.2.mul_left⟩
lemma imsb (X v:ℕ→ℝ) (k:Fin 3):∑ a∈range 13,pd (unit k) (chi a) (pt X)^2≤∑ a∈range 13,pp X a*(|da a| *(X k-dC a k)-v k)^2 := by
  have d1:=sls.differentiable (by simp)
  --> d1 : Differentiable ℝ ls
  have d2 (a):=(slg a).differentiable (by simp)
  --> d2 : ∀ (a : ℕ), Differentiable ℝ (lg a)
  have d3 (a):=(schi a).differentiable (by simp)
  --> d3 : ∀ (a : ℕ), Differentiable ℝ (chi a)
  let m:=pd (unit k) ls (pt X)/2
  have D (a):pd (unit k) (chi a) (pt X)=chi a (pt X)*(-|da a| *(X k-dC a k)-m) := by
    have h:HasFDerivAt (lg a) _ (pt X):=((((hasFDerivAt_id (pt X)).sub_const (pt (dC a))).norm_sq).const_mul |da a|).const_sub (db a)
    --> h : HasFDerivAt (lg a) (-(|da a| • 2 • (innerSL ℝ) (id (pt X) - pt (dC a)) ∘SL ContinuousLinearMap.id ℝ Space)) (pt X)
    have e:pd (unit k) (lg a) (pt X)=-|da a| *2*(X k-dC a k) := by
      have p (Y):pt Y k=Y k:=by fin_cases k <;> rfl
      rw [pd,h.fderiv];simp [unit,EuclideanSpace.inner_single_right,p];/-> ⊢ |da a| * (2 * (X ↑k - dC a ↑k)) = |da a| * 2 * (X ↑k - dC a ↑k) -/ ring
    unfold chi
    --> ⊢ pd (unit k) (fun x => rexp ((lg a x - ls x) / 2)) (pt X) = rexp ((lg a (pt X) - ls (pt X)) / 2) * (-|da a| * (X ↑k - dC a ↑k) - m)
    simp (disch:=fun_prop) only [pd_exp,pd_div_const,pd_sub,e,m];/-> ⊢ … * ((-|da a| * 2 * (X ↑k - dC a ↑k) - pd (unit k) ls (pt X)) / 2) = rexp ((lg a (pt X) - ls (pt X)) / 2) * (-|da a| * (X ↑k - dC a ↑k) - pd (unit k) ls (pt X) / 2) -/ ring
  have Z:pd (unit k) (fun x=>∑ a∈range 13,chi a x*chi a x) (pt X)=0:=by simp only [←sq,chi1];/-> ⊢ pd (unit k) (fun x => 1) (pt X) = 0 -/ simp [pd]
  rw [pd_sum _ (by intros;fun_prop)] at Z
  --> Z : ∑ i ∈ range 13, pd (unit k) (fun x => chi i x * chi i x) (pt X) = 0
  simp (disch:=fun_prop) only [pd_mul] at Z
  --> Z : ∑ x ∈ range 13, (pd (unit k) (chi x) (pt X) * chi x (pt X) + chi x (pt X) * pd (unit k) (chi x) (pt X)) = 0
  have Z:=congrArg (fun t=>(m+v k)*t) Z
  --> Z : (m + v ↑k) * … = (m + v ↑k) * 0
  simp only [mul_sum,mul_zero] at Z
  --> Z : ∑ i ∈ range 13, (m + v ↑k) * (pd (unit k) (chi i) (pt X) * chi i (pt X) + chi i (pt X) * pd (unit k) (chi i) (pt X)) = 0
  rw [←sub_nonneg,←Z,←sum_sub_distrib]
  --> ⊢ ∑ i ∈ range 13, (m + v ↑k) * (pd (unit k) (chi i) (pt X) * chi i (pt X) + chi i (pt X) * pd (unit k) (chi i) (pt X)) ≤ ∑ x ∈ range 13, (pp X x * (|da x| * (X ↑k - dC x ↑k) - v ↑k) ^ 2 - pd (unit k) (chi x) (pt X) ^ 2)
  refine sum_le_sum fun a _=>?_
  --> a : ℕ;  x✝ : a ∈ range 13
  --> ⊢ (m + v ↑k) * (pd (unit k) (chi a) (pt X) * chi a (pt X) + chi a (pt X) * pd (unit k) (chi a) (pt X)) ≤ pp X a * (|da a| * (X ↑k - dC a ↑k) - v ↑k) ^ 2 - pd (unit k) (chi a) (pt X) ^ 2
  rw [D,←chi2];/-> ⊢ (m + v ↑k) * (chi a (pt X) * (-|da a| * (X ↑k - dC a ↑k) - m) * chi a (pt X) + chi a (pt X) * (chi a (pt X) * (-|da a| * (X ↑k - dC a ↑k) - m))) ≤ chi a (pt X) ^ 2 * … - (chi a (pt X) * (-|da a| * (X ↑k - dC a ↑k) - m)) ^ 2 -/ linarith only [sq_nonneg (chi a (pt X)*(m+v k))]
noncomputable def VV (x:Space):ℝ:=∑ j∈range 240,∑ s∈range 2,|dq j| *ph (al j s) (‖pt (dP j)-x‖^2)
lemma wph (j s):Weight fun x:Space=>ph (al j s) (‖pt (dP j)-x‖^2) := by
  have p:0≤al j s:=by unfold al cmb om;/-> ⊢ 0 ≤ if s = 0 then rexp (ds j) else rexp (ds j) * rexp dw / (rexp (ds j) + rexp dw) -/ positivity
  have:Weight fun x:Space=>softCoulomb √(al j s) ‖pt (dP j)-x‖:=by fun_prop
  simpa only [softCoulomb_eq_boys,sq_sqrt p,ph] using this
@[fun_prop] lemma wVV:Weight VV:=Weight.sum _ fun j _=>Weight.sum _ fun s _=>(wph j s).const_mul _
noncomputable def pcs (a:ℕ) (g:Space→ℝ) (x:Space):ℝ:=gradSq g x/2-|dz a| *(1/‖x-pt (RR a)‖*g x^2)+LL a*g x^2
lemma oneb (F:N.Facts) {f} (t:Test f):dm*(∫ x,f x^2)+∑ a∈range 13,∫ x,pcs a (fun x=>chi a x*f x) x≤form₁ (fun x=>-VN x) f f+∫ x,VV x*f x^2 := by
  have T:=t.trial
  --> T : Trial f
  have I {g} (t:Trial g) (a):Integrable (pcs a g):=by unfold pcs;/-> ⊢ Integrable (fun x => gradSq g x / 2 - |dz a| * (1 / ‖x - pt (RR a)‖ * g x ^ 2) + LL a * g x ^ 2) volume -/ fun_prop
  have J (a) (_:a∈range 13):=I (tchi t a).trial a
  --> J : ∀ a ∈ range 13, Integrable (pcs a fun x => chi a x * f x) volume
  have K:=integrable_finsetSum _ J
  --> K : Integrable (fun a => ∑ i ∈ range 13, pcs i (fun x => chi i x * f x) a) volume
  rw [form₁_self (by fun_prop) T,←integral_finsetSum _ J,←integral_const_mul,←integral_div,←integral_add (by fun_prop) K,←integral_add (by fun_prop) (by fun_prop),←integral_add (by fun_prop) (by fun_prop)]
  --> ⊢ ∫ (a : Space), dm * f a ^ 2 + ∑ i ∈ range 13, pcs i (fun x => chi i x * f x) a ≤ ∫ (a : Space), gradSq f a / 2 + -VN a * f a ^ 2 + VV a * f a ^ 2
  refine integral_mono_ae (Integrable.add (by fun_prop) K) (by fun_prop) ?_
  --> ⊢ (fun a => …) ≤ᵐ[volume] fun a => …
  filter_upwards [ae_all_iff.2 fun a=>volume.ae_ne (pt (RR a))] with x n
  --> x : Space;  n : ∀ (i : ℕ), x ≠ pt (RR i)
  --> ⊢ dm * f x ^ 2 + ∑ i ∈ range 13, pcs i (fun x => chi i x * f x) x ≤ gradSq f x / 2 + -VN x * f x ^ 2 + VV x * f x ^ 2
  obtain ⟨X,rfl⟩:∃X,pt X=x:=⟨_,pt_co x⟩
  --> ⊢ dm * f (pt X) ^ 2 + ∑ i ∈ range 13, pcs i (fun x => chi i x * f x) (pt X) ≤ gradSq f (pt X) / 2 + -VN (pt X) * f (pt X) ^ 2 + VV (pt X) * f (pt X) ^ 2
  obtain ⟨v,G⟩:=good F fun a=>norm_pos_iff.2 (sub_ne_zero.2 (n a))
  --> v : ℕ → ℝ
  --> G : dm ≤ VH X - VN (pt X) + ∑ a ∈ range 13, pp X a * (|dz a| * (1 / ‖pt X - pt (RR a)‖) - LL a - (∑ k ∈ range 3, (|da a| * (X k - dC a k) - v k) ^ 2) / 2)
  have e:VV (pt X)=VH X:=by simp only [VV,VH,ph,ka,nsq,mul_assoc]
  have M (k:Fin 3):=(ims (range 13) (x:=pt X) (fun a _=>(schi a).differentiable (by simp) _) chi1 (t.1.differentiable (by simp) _) (unit k)).le.trans (add_le_add le_rfl (mul_le_mul_of_nonneg_right (imsb X v k) (sq_nonneg _)))
  --> M : ∀ (k : Fin 3), ∑ a ∈ range 13, pd (unit k) (fun y => chi a y * f y) (pt X) ^ 2 ≤ pd (unit k) f (pt X) ^ 2 + (∑ a ∈ range 13, pp X a * (|da a| * (X ↑k - dC a ↑k) - v ↑k) ^ 2) * f (pt X) ^ 2
  have a:=M 0;have b:=M 1;have c:=M 2
  --> a : ∑ a ∈ range 13, pd (unit 0) (fun y => chi a y * f y) (pt X) ^ 2 ≤ pd (unit 0) f (pt X) ^ 2 + (∑ a ∈ range 13, pp X a * (|da a| * (X ↑0 - dC a ↑0) - v ↑0) ^ 2) * f (pt X) ^ 2
  --> b : ∑ a ∈ range 13, pd (unit 1) (fun y => chi a y * f y) (pt X) ^ 2 ≤ pd (unit 1) f (pt X) ^ 2 + (∑ a ∈ range 13, pp X a * (|da a| * (X ↑1 - dC a ↑1) - v ↑1) ^ 2) * f (pt X) ^ 2
  --> c : ∑ a ∈ range 13, pd (unit 2) (fun y => chi a y * f y) (pt X) ^ 2 ≤ pd (unit 2) f (pt X) ^ 2 + (∑ a ∈ range 13, pp X a * (|da a| * (X ↑2 - dC a ↑2) - v ↑2) ^ 2) * f (pt X) ^ 2
  have G:=mul_le_mul_of_nonneg_right G (sq_nonneg (f (pt X)))
  --> G : dm * f (pt X) ^ 2 ≤ (VH X - VN (pt X) + …) * f (pt X) ^ 2
  simp only [pcs,gradSq,Fin.sum_univ_three,mul_pow,chi2,e]
  simp only [sum_range_succ,sum_range_zero,Fin.val_zero,Fin.val_one,Fin.val_two] at a b c G ⊢
  linear_combination a/2+b/2+c/2+G
lemma piece {f:Fin 18→Space→ℝ} (t:∀i,Test (f i)) (o:AreOrbitals f) (a):-(if a<5 then 3*dz a^2/8 else 0)≤∑ i,∫ x,pcs a (fun x=>chi a x*f i x) x := by
  have E {g} (t:Trial g):∫ x,pcs a g x=(∫ x,gradSq g x)/2-|dz a| *(∫ x,1/‖x-pt (RR a)‖*g x^2)+LL a*∫ x,g x^2 := by
    unfold pcs
    --> ⊢ ∫ (x : Space), gradSq g x / 2 - |dz a| * (1 / ‖x - pt (RR a)‖ * g x ^ 2) + LL a * g x ^ 2 = …
    rw [integral_add (by fun_prop) (by fun_prop),integral_sub (by fun_prop) (by fun_prop),integral_div,integral_const_mul,integral_const_mul]
  have Z (l:LL a=dz a^2/2):0≤∑ i,∫ x,pcs a (fun x=>chi a x*f i x) x := sum_nonneg fun i _=>by
    --> l : LL a = dz a ^ 2 / 2;  i : Fin 18;  x✝ : i ∈ univ
    --> ⊢ 0 ≤ ∫ (x : Space), pcs a (fun x => chi a x * f i x) x
    have:=coulomb_le (tchi (t i) a) (pt (RR a)) |dz a|
    --> this : 2 * |dz a| * ∫ (x : Space), 1 / ‖x - pt (RR a)‖ * (chi a x * f i x) ^ 2 ≤ (∫ (x : Space), gradSq (fun x => chi a x * f i x) x) + |dz a| ^ 2 * ∫ (x : Space), (chi a x * f i x) ^ 2
    rw [sq_abs] at this;rw [E (tchi (t i) a).trial,l];/-> this : … ≤ … + dz a ^ 2 * …  ⊢ 0 ≤ ((∫ (x : Space), gradSq (fun x => chi a x * f i x) x) / 2 - |dz a| * ∫ (x : Space), 1 / ‖x - pt (RR a)‖ * (chi a x * f i x) ^ 2) + dz a ^ 2 / 2 * ∫ (x : Space), (chi a x * f i x) ^ 2 -/ linarith only [this]
  split_ifs with p
  swap
  --> p : ¬a < 5  ⊢ -0 ≤ ∑ i, ∫ (x : Space), pcs a (fun x => chi a x * f i x) x
  · simpa using Z (if_neg p)
  --> p : a < 5  ⊢ -(3 * dz a ^ 2 / 8) ≤ ∑ i, ∫ (x : Space), pcs a (fun x => chi a x * f i x) x
  by_cases z:dz a=0
  --> z : dz a = 0
  · simpa [z] using Z (by simp [LL,z])
  --> z : ¬dz a = 0
  have z:=abs_pos.2 z
  --> z : 0 < |dz a|
  have m:(0,0,0)∈hydrogenShells 1:=by decide
  have sh:hydrogenShells 1={(0,0,0)}:=by decide
  let u (x):=hydrogenState |dz a| (0,0,0) (x-pt (RR a))
  have tu:Trial u:=by have:=trial_hydrogenState z m;/-> this : Trial (hydrogenState |dz a| (0, 0, 0)) -/ exact this.comp (by fun_prop)
  have nu:∫ x,u x^2=1:=by
    simp only [u,sq];/-> ⊢ ∫ (x : Space), hydrogenState |dz a| (0, 0, 0) (x - pt (RR a)) * hydrogenState |dz a| (0, 0, 0) (x - pt (RR a)) = 1 -/ rw [integral_sub_right_eq_self (fun x=>hydrogenState |dz a| (0,0,0) x*hydrogenState |dz a| (0,0,0) x),hydrogenState_orthonormal z m m,if_pos rfl]
  have le (x):(u x*chi a x)^2≤u x^2 := by
    rw [mul_pow];/-> ⊢ u x ^ 2 * chi a x ^ 2 ≤ u x ^ 2 -/ exact mul_le_of_le_one_right (sq_nonneg _) ((single_le_sum (f:=fun a=>chi a x^2) (fun _ _=>sq_nonneg _) (mem_range.2 (by omega))).trans (chi1 x).le)
  have mu:MemLp u 2:=Decays₂.memLp (by fun_prop)
  have M:MemLp (fun x=>u x*chi a x) 2:=mu.of_le (mu.1.mul (schi a).continuous.aestronglyMeasurable) (.of_forall fun x=>sq_le_sq.1 (le x))
  have B:=(QM.bessel univ (u:=f) (fun i _=>Decays₂.memLp (by have:=(t i).trial;fun_prop)) (fun i _ j _=>o.2 i j) M).trans ((integral_mono M.integrable_sq mu.integrable_sq le).trans nu.le)
  --> B : ∑ i, (∫ (x : Space), f i x * (u x * chi a x)) ^ 2 ≤ 1
  refine le_trans (b:=∑ i,-(3*dz a^2/8)*(∫ x,f i x*(u x*chi a x))^2) (by rw [←mul_sum];nlinarith only [B,sq_nonneg (dz a)]) (sum_le_sum fun i _=>?_)
  --> i : Fin 18;  x✝ : i ∈ univ  ⊢ -(3 * dz a ^ 2 / 8) * (∫ (x : Space), f i x * (u x * chi a x)) ^ 2 ≤ …
  have T:=tchi (t i) a
  --> T : Test fun x => chi a x * f i x
  have H:=hydrogen_shells z (pt (RR a)) 1 T
  --> H : (bohrLevel |dz a| 1 * ∫ (x : Space), (chi a x * f i x) ^ 2) - ∑ q ∈ hydrogenShells 1, (bohrLevel |dz a| 1 - bohrLevel |dz a| (q.2.2 + q.1)) * (∫ (x : Space), hydrogenState |dz a| q (x - pt (RR a)) * (chi a x * f i x)) ^ 2 ≤ form₁ (fun x => -|dz a| / ‖x - pt (RR a)‖) (fun x => chi a x * f i x) fun x => chi a x * f i x
  rw [sh,sum_singleton,form₁_self (by fun_prop) T.trial] at H
  --> H : … - (bohrLevel |dz a| 1 - bohrLevel |dz a| ((0, 0, 0).2.2 + (0, 0, 0).1)) * (∫ (x : Space), hydrogenState |dz a| (0, 0, 0) (x - pt (RR a)) * (chi a x * f i x)) ^ 2 ≤ (∫ (x : Space), gradSq (fun x => chi a x * f i x) x) / 2 + ∫ (x : Space), -|dz a| / ‖x - pt (RR a)‖ * (chi a x * f i x) ^ 2
  have e (x):hydrogenState |dz a| (0,0,0) (x-pt (RR a))*(chi a x*f i x)=f i x*(u x*chi a x):=by simp only [u];/-> ⊢ … = f i x * (hydrogenState |dz a| (0, 0, 0) (x - pt (RR a)) * chi a x) -/ ring
  have e' (r s:ℝ):-|dz a|/r*s=-|dz a| *(1/r*s):=by ring
  simp only [e,e',integral_const_mul,bohrLevel,div_pow,sq_abs] at H
  --> H : (-(dz a ^ 2 / (↑1 + 1) ^ 2) / 2 * …) - (-(dz a ^ 2 / (↑1 + 1) ^ 2) / 2 - -(dz a ^ 2 / (↑(0 + 0) + 1) ^ 2) / 2) * (∫ (x : Space), f i x * (u x * chi a x)) ^ 2 ≤ … + -|dz a| * ∫ (a_1 : Space), 1 / ‖a_1 - pt (RR a)‖ * (chi a a_1 * f i a_1) ^ 2
  push_cast at H
  --> H : (-(dz a ^ 2 / (1 + 1) ^ 2) / 2 * …) - (-(dz a ^ 2 / (1 + 1) ^ 2) / 2 - -(dz a ^ 2 / (0 + 1) ^ 2) / 2) * … ≤ …
  rw [E T.trial,LL,if_pos p];/-> ⊢ … ≤ ((∫ (x : Space), gradSq (fun x => chi a x * f i x) x) / 2 - |dz a| * ∫ (x : Space), 1 / ‖x - pt (RR a)‖ * (chi a x * f i x) ^ 2) + dz a ^ 2 / 8 * ∫ (x : Space), (chi a x * f i x) ^ 2 -/ linear_combination H
lemma lower (F:N.Facts) {f:Fin 18→Space→ℝ} (o:AreOrbitals f):LB≤hartreeFock nuclei f f := by
  have t (i):Test (f i):=⟨(o.1 i).1,(o.1 i).2⟩
  have T (i):=(t i).trial
  --> T : ∀ (i : Fin 18), Trial (f i)
  have r:=rden T
  --> r : Rapid (den f)
  have A:=exch T o om
  --> A : BB KC (den f) (den f) + BB (KS om) (den f) (den f) - 18 * (2 * √om / √π) ≤ two f
  have B:=hart wKC r (fun x y=>by simp only [KC,norm_sub_rev]) (fun f r=>by
    --> o : AreOrbitals f✝;  t : ∀ (i : Fin 18), Test (f✝ i);  T : ∀ (i : Fin 18), Trial (f✝ i)
    --> r✝ : Rapid (den f✝)
    --> A : BB KC (den f✝) (den f✝) + BB (KS om) (den f✝) (den f✝) - 18 * (2 * √om / √π) ≤ two f✝
    --> f : Space → ℝ;  r : Rapid f  ⊢ 0 ≤ BB KC f f
    simpa [BB,KC,div_eq_mul_inv] using (posKernel_coulomb (u:=fun _:ℕ=>f) fun _=>r).nonneg 1 1 0) (fun p=>p) (fun _ h=>potC h) (range 240)
  --> B : (2 * ∑ j ∈ range 240, |dq j| * ∫ (x : Space), ph (rexp (ds j)) (‖pt (dP j) - x‖ ^ 2) * den f x) - ∑ i ∈ range 240, |dq i| * ∑ j ∈ range 240, |dq j| * ph (cmb (rexp (ds i)) (rexp (ds j))) (∑ k ∈ range 3, (dP i k - dP j k) ^ 2) ≤ BB KC (den f) (den f)
  have C:=hart (wKS om) r (fun x y=>by simp only [KS,norm_sub_rev]) (fun f r=>by
    --> o : AreOrbitals f✝;  t : ∀ (i : Fin 18), Test (f✝ i);  T : ∀ (i : Fin 18), Trial (f✝ i)
    --> r✝ : Rapid (den f✝)
    --> A : BB KC (den f✝) (den f✝) + BB (KS om) (den f✝) (den f✝) - 18 * (2 * √om / √π) ≤ two f✝
    --> B : (2 * ∑ j ∈ range 240, |dq j| * ∫ (x : Space), … * den f✝ x) - … ≤ BB KC (den f✝) (den f✝)
    --> f : Space → ℝ;  r : Rapid f  ⊢ 0 ≤ BB (KS om) f f
    refine ((posKernel_softCoulomb (sqrt_nonneg om)).integral_nonneg (m:=volume) (σ:=f) (by fun_prop) (fun _ _=>abs_softCoulomb_le (sqrt_nonneg _) _) (by fun_prop)).trans (le_of_eq ?_)
    --> ⊢ ∫ (y : Space), f y * ∫ (z : Space), softCoulomb √om ‖y - z‖ * f z = BB (KS om) f f
    simp only [BB,KS,←integral_const_mul];congr 1;ext x;congr 1;ext y;ring) (fun p=>cmb p om) (fun _ h=>potS h (exp_pos _)) (range 240)
  --> C : (2 * ∑ j ∈ range 240, |dq j| * ∫ (x : Space), ph (cmb (rexp (ds j)) om) (‖pt (dP j) - x‖ ^ 2) * den f x) - ∑ i ∈ range 240, |dq i| * ∑ j ∈ range 240, |dq j| * ph (cmb (cmb (rexp (ds i)) (rexp (ds j))) om) (∑ k ∈ range 3, (dP i k - dP j k) ^ 2) ≤ BB (KS om) (den f) (den f)
  have D:=sum_le_sum (s:=univ) fun i _=>oneb F (t i)
  --> D : ∑ i, ((dm * ∫ (x : Space), f i x ^ 2) + ∑ a ∈ range 13, ∫ (x : Space), pcs a (fun x => chi a x * f i x) x) ≤ ∑ i, (form₁ (fun x => -VN x) (f i) (f i) + ∫ (x : Space), VV x * f i x ^ 2)
  have n (i):∫ x,f i x^2=1:=by simpa [sq] using o.2 i i
  rw [sum_add_distrib,sum_add_distrib,sum_comm,←iden T wVV] at D
  --> D : (∑ x, dm * ∫ (x_1 : Space), f x x_1 ^ 2) + ∑ y ∈ range 13, ∑ x, ∫ (x_1 : Space), pcs y (fun x_2 => chi y x_2 * f x x_2) x_1 ≤ ∑ x, form₁ (fun x => -VN x) (f x) (f x) + ∫ (x : Space), VV x * den f x
  simp only [n,sum_const,card_univ,Fintype.card_fin,nsmul_eq_mul,Nat.cast_ofNat] at D
  --> D : 18 * (dm * 1) + … ≤ …
  have E:=sum_le_sum (s:=range 13) fun a _=>piece t o a
  --> E : (∑ i ∈ range 13, -if i < 5 then 3 * dz i ^ 2 / 8 else 0) ≤ ∑ i ∈ range 13, ∑ i_1, ∫ (x : Space), pcs i (fun x => chi i x * f i_1 x) x
  rw [sum_neg_distrib] at E
  --> E : (-∑ x ∈ range 13, if x < 5 then 3 * dz x ^ 2 / 8 else 0) ≤ …
  have V:∫ x,VV x*den f x=∑ j∈range 240,∑ s∈range 2,|dq j| *∫ x,ph (al j s) (‖pt (dP j)-x‖^2)*den f x := by
    have W {V:Space→ℝ} (w:Weight V):Integrable fun x=>V x*den f x:=by fun_prop
    have I (j s):=(W (wph j s)).const_mul |dq j|
    --> I : ∀ (j s : ℕ), Integrable (fun x => |dq j| * (ph (al j s) (‖pt (dP j) - x‖ ^ 2) * den f x)) volume
    simp only [VV,sum_mul,mul_assoc,←integral_const_mul]
    --> ⊢ ∫ (x : Space), ∑ x_1 ∈ range 240, ∑ x_2 ∈ range 2, |dq x_1| * (ph (al x_1 x_2) (‖pt (dP x_1) - x‖ ^ 2) * den f x) = ∑ x ∈ range 240, ∑ x_1 ∈ range 2, ∫ (a : Space), |dq x| * (ph (al x x_1) (‖pt (dP x) - a‖ ^ 2) * den f a)
    rw [integral_finsetSum _ fun j _=>integrable_finsetSum _ fun s _=>I j s]
    --> ⊢ ∑ i ∈ range 240, ∫ (a : Space), ∑ i_1 ∈ range 2, |dq i| * (ph (al i i_1) (‖pt (dP i) - a‖ ^ 2) * den f a) = …
    exact sum_congr rfl fun j _=>integral_finsetSum _ fun s _=>I j s
  simp only [sum_range_succ _ 1,sum_range_one,sum_add_distrib,al,if_true,one_ne_zero,if_false] at V
  --> V : ∫ (x : Space), VV x * den f x = (∑ x ∈ range 240, |dq x| * ∫ (x_1 : Space), ph (rexp (ds x)) (‖pt (dP x) - x_1‖ ^ 2) * den f x_1) + ∑ x ∈ range 240, |dq x| * ∫ (x_1 : Space), ph (cmb (rexp (ds x)) om) (‖pt (dP x) - x_1‖ ^ 2) * den f x_1
  rw [hfe T,LB];linarith only [A,B,C,D,E,V]
end
end

-- Module U
def U.Facts : Prop :=
  (∀ «i» : ℕ, «i» < (18 : ℕ) → ((0 : ℝ) < (Numerics.«WW» «i» «i»))) ∧
  (((Numerics.«EN» + ((2 : ℝ) * (∑ «p» ∈ Finset.range (174 : ℕ), (∑ «q» ∈ Finset.range (174 : ℕ), ((Numerics.«PP» «p» «q») * (Numerics.«HH» «p» «q»)))))) + ((∑ «p» ∈ Finset.range (174 : ℕ), (∑ «q» ∈ Finset.range («p» + (1 : ℕ)), ((Numerics.«wt» «p» «q») * (∑ «r» ∈ Finset.range (174 : ℕ), (∑ «s» ∈ Finset.range («r» + (1 : ℕ)), ((Numerics.«wt» «r» «s») * ((((((4 : ℝ) * (Numerics.«PP» «p» «q»)) * (Numerics.«PP» «r» «s»)) - ((Numerics.«PP» «p» «r») * (Numerics.«PP» «q» «s»))) - ((Numerics.«PP» «p» «s») * (Numerics.«PP» «q» «r»))) * (Numerics.«eri» «p» «q» «r» «s»)))))))) / (2 : ℝ))) < (-(180.094 : ℝ))) ∧
  True
section
section
open QM Numerics Finset Real Filter Topology
lemma cvs {F f} {c:ℕ→ℝ} {d} (h:Converges (E:=Space) F f) (k:Tendsto c atTop (𝓝 d)):Converges (fun n x=>c n*F n x) fun x=>d*f x := by
  obtain ⟨B,b⟩:=k.abs.bddAbove_range
  exact h.bounded_mul (G:=fun n _=>c n) (g:=fun _=>d) (fun _=>measurable_const) (B:=B) (fun n _=>b ⟨n,rfl⟩) (.of_forall fun _ _=>k)
lemma aps {F f} {c:ℕ→ℝ} {d} (h:Approximates (E:=Space) F f) (k:Tendsto c atTop (𝓝 d)):Approximates (fun n x=>c n*F n x) fun x=>d*f x :=
  ⟨fun n=>(h.test n).const_mul _,h.trial.const_mul _,cvs h.value k,fun v=>(cvs (h.slope v) k).congr (fun _ _=>pd_const_mul _) (.of_forall fun _=>pd_const_mul _)⟩
lemma ortho {f} (h:Orbitals 18 f) (m:ℕ) (hm:m≤18):∃ F:ℕ→ℕ→Space→ℝ,(∀i< m,Approximates (F i) (f i))∧∀ᶠ n in atTop,∀i< m,∀j< m,∫ x,F i n x*F j n x=if i=j then 1 else 0 := by
  induction m with
  --> hm : 0 ≤ 18  ⊢ ∃ F, (∀ i < 0, Approximates (F i) (f i)) ∧ ∀ᶠ (n : ℕ) in atTop, ∀ i < 0, ∀ j < 0, …
  | zero => exact ⟨0,by simp,by simp⟩
  | succ m ih =>
  --> ih : m ≤ 18 → ∃ F, (∀ i < m, Approximates (F i) (f i)) ∧ ∀ᶠ (n : ℕ) in atTop, ∀ i < m, ∀ j < m, ∫ (x : Space), F i n x * F j n x = if i = j then 1 else 0
  --> hm : m + 1 ≤ 18
  --> ⊢ ∃ F, (∀ i < m + 1, Approximates (F i) (f i)) ∧ ∀ᶠ (n : ℕ) in atTop, ∀ i < m + 1, ∀ j < m + 1, …
  obtain ⟨F,a,b⟩:=ih (by omega)
  --> F : ℕ → ℕ → Space → ℝ;  a : ∀ i < m, Approximates (F i) (f i)
  --> b : ∀ᶠ (n : ℕ) in atTop, ∀ i < m, ∀ j < m, ∫ (x : Space), F i n x * F j n x = if i = j then 1 else 0
  have s (k:ℕ) (hk:k≤ m):∃ G,Approximates G (f m)∧∀ᶠ n in atTop,∀j<k,∫ x,G n x*F j n x=0 := by
    induction k with
    --> hk : 0 ≤ m
    --> ⊢ ∃ G, Approximates G (f m) ∧ ∀ᶠ (n : ℕ) in atTop, ∀ j < 0, ∫ (x : Space), G n x * F j n x = 0
    | zero => simpa using (h.trial m hm).exists_approximates
    | succ k ik =>
    --> ik : k ≤ m → ∃ G, Approximates G (f m) ∧ ∀ᶠ (n : ℕ) in atTop, ∀ j < k, ∫ (x : Space), G n x * F j n x = 0
    --> hk : k + 1 ≤ m
    --> ⊢ ∃ G, Approximates G (f m) ∧ ∀ᶠ (n : ℕ) in atTop, ∀ j < k + 1, ∫ (x : Space), G n x * F j n x = 0
    obtain ⟨G,c,d⟩:=ik (by omega)
    --> G : ℕ → Space → ℝ;  c : Approximates G (f m)
    --> d : ∀ᶠ (n : ℕ) in atTop, ∀ j < k, ∫ (x : Space), G n x * F j n x = 0
    have t:=(c.value.mul (a k hk).value).integral
    --> t : Tendsto (fun n => ∫ (x : Space), G n x * F k n x) atTop (𝓝 (∫ (x : Space), f m x * f k x))
    rw [h.overlap m hm k (by omega),if_neg (by omega)] at t
    --> t : Tendsto (fun n => ∫ (x : Space), G n x * F k n x) atTop (𝓝 0)
    have e:=c.add (aps (a k hk) t.neg)
    --> e : Approximates (fun n x => G n x + (-∫ (x : Space), G n x * F k n x) * F k n x) fun x => f m x + -0 * f k x
    simp only [neg_zero,zero_mul,add_zero] at e
    --> e : Approximates (fun n x => G n x + (-∫ (x : Space), G n x * F k n x) * F k n x) fun x => f m x
    refine ⟨_,e,?_⟩
    --> ⊢ ∀ᶠ (n : ℕ) in atTop, ∀ j < k + 1, ∫ (x : Space), (G n x + (-∫ (x : Space), G n x * F k n x) * F k n x) * F j n x = 0
    filter_upwards [b,d] with n b d j hj
    --> n : ℕ;  b : ∀ i < m, ∀ j < m, ∫ (x : Space), F i n x * F j n x = if i = j then 1 else 0
    --> d : ∀ j < k, ∫ (x : Space), G n x * F j n x = 0;  j : ℕ;  hj : j < k + 1
    have:=(c.test n).trial;have:=((a k hk).test n).trial;have:=((a j (by omega)).test n).trial
    --> this✝¹ : Trial (G n);  this✝ : Trial (F k n);  this : Trial (F j n)
    simp only [add_mul,mul_assoc]
    --> ⊢ ∫ (x : Space), G n x * F j n x + (-∫ (x : Space), G n x * F k n x) * (F k n x * F j n x) = 0
    rw [integral_add (by fun_prop) (by fun_prop),integral_const_mul,b k hk j (by omega)]
    --> ⊢ ((∫ (a : Space), G n a * F j n a) + (-∫ (x : Space), G n x * F k n x) * if k = j then 1 else 0) = 0
    split_ifs with q
    --> q : k = j  ⊢ (∫ (a : Space), G n a * F j n a) + (-∫ (x : Space), G n x * F k n x) * 1 = 0
    · simp [q]
    --> q : ¬k = j  ⊢ (∫ (a : Space), G n a * F j n a) + (-∫ (x : Space), G n x * F k n x) * 0 = 0
    · simp [d j (by omega)]
  obtain ⟨G,c,d⟩:=s m le_rfl
  --> G : ℕ → Space → ℝ;  c : Approximates G (f m)
  --> d : ∀ᶠ (n : ℕ) in atTop, ∀ j < m, ∫ (x : Space), G n x * F j n x = 0
  have t:=(c.value.mul c.value).integral
  --> t : Tendsto (fun n => ∫ (x : Space), G n x * G n x) atTop (𝓝 (∫ (x : Space), f m x * f m x))
  rw [h.overlap m hm m hm,if_pos rfl] at t
  --> t : Tendsto (fun n => ∫ (x : Space), G n x * G n x) atTop (𝓝 1)
  have e:=aps c (t.sqrt.inv₀ (by simp))
  --> e : Approximates (fun n x => (√(∫ (x : Space), G n x * G n x))⁻¹ * G n x) fun x => (√1)⁻¹ * f m x
  simp only [sqrt_one,inv_one,one_mul] at e
  --> e : Approximates (fun n x => (√(∫ (x : Space), G n x * G n x))⁻¹ * G n x) fun x => f m x
  refine ⟨fun i=>if i=m then fun n x=>(√(∫ x,G n x*G n x))⁻¹*G n x else F i,fun i hi=>?_,?_⟩
  --> i : ℕ;  hi : i < m + 1
  --> ⊢ Approximates ((fun i => if i = m then fun n x => (√(∫ (x : Space), G n x * G n x))⁻¹ * G n x else F i) i) (f i)
  · dsimp only;split_ifs with q
    --> q : i = m  ⊢ Approximates (fun n x => (√(∫ (x : Space), G n x * G n x))⁻¹ * G n x) (f i)
    · rw [q];/-> ⊢ Approximates (fun n x => (√(∫ (x : Space), G n x * G n x))⁻¹ * G n x) (f m) -/ exact e
    --> q : ¬i = m  ⊢ Approximates (F i) (f i)
    · exact a i (by omega)
  --> ⊢ ∀ᶠ (n : ℕ) in atTop, ∀ i < m + 1, ∀ j < m + 1, ∫ (x : Space), (fun i => if i = m then fun n x => (√(∫ (x : Space), G n x * G n x))⁻¹ * G n x else F i) i n x * (fun i => if i = m then fun n x => (√(∫ (x : Space), G n x * G n x))⁻¹ * G n x else F i) j n x = if i = j then 1 else 0
  filter_upwards [b,d,t.eventually (lt_mem_nhds one_pos)] with n b d t i hi j hj
  --> n : ℕ;  b : ∀ i < m, ∀ j < m, ∫ (x : Space), F i n x * F j n x = if i = j then 1 else 0
  --> d : ∀ j < m, ∫ (x : Space), G n x * F j n x = 0;  t : 0 < ∫ (x : Space), G n x * G n x;  i : ℕ
  --> hi : i < m + 1;  j : ℕ;  hj : j < m + 1
  --> ⊢ ∫ (x : Space), (if i = m then … else F i) n x * (if j = m then … else F j) n x = if i = j then 1 else 0
  by_cases p:i=m <;> by_cases q:j=m
  --> p : i = m;  q : j = m
  · simp only [p,q,if_true,mul_mul_mul_comm _ (G n _) _ (G n _),integral_const_mul]
    --> ⊢ (√(∫ (x : Space), G n x * G n x))⁻¹ * (√(∫ (x : Space), G n x * G n x))⁻¹ * ∫ (a : Space), G n a * G n a = 1
    rw [←mul_inv,mul_self_sqrt t.le,inv_mul_cancel₀ t.ne']
  --> p : i = m;  q : ¬j = m
  · simp [p,q,Ne.symm q,mul_assoc,integral_const_mul,d j (by omega)]
  --> p : ¬i = m;  q : j = m
  · simp only [p,q,if_true,if_false,mul_comm (F i n _),mul_assoc,integral_const_mul,d i (by omega),mul_zero]
  --> p : ¬i = m;  q : ¬j = m
  · simpa only [p,q,if_false] using b i (by omega) j (by omega)
lemma cvB {F f} (h:Converges F f) (r:Rapid f):Tendsto (fun n=>BB KC (F n) (F n)) atTop (𝓝 (BB KC f f)) := by
  have R (n):Rapid (F n):=⟨h.measurable n,fun k=>(h.decay k).imp fun _ c=>c n⟩
  simp only [BBp wKC r r,fun n=>BBp wKC (R n) (R n)]
  --> ⊢ Tendsto (fun n => ∫ (z : Space × Space), KC (z.1 - z.2) * (F n z.1 * F n z.2) ∂volume.prod volume) atTop (𝓝 (∫ (z : Space × Space), KC (z.1 - z.2) * (f z.1 * f z.2) ∂volume.prod volume))
  have c:Converges (fun n (z:Space×Space)=>F n z.1*F n z.2) fun z=>f z.1*f z.2 := by
    refine ⟨fun n=>((R n).tensor (R n)).measurable,fun k=>?_,?_⟩
    --> k : ℕ  ⊢ ∃ C, ∀ (n : ℕ) (x : Space × Space), (1 + ‖x‖) ^ k * |F n x.1 * F n x.2| ≤ C
    · obtain ⟨C,c⟩:=h.decay k
      --> C : ℝ;  c : ∀ (n : ℕ) (x : Space), (1 + ‖x‖) ^ k * |F n x| ≤ C
      refine ⟨C*C,fun n z=>le_trans ?_ (mul_le_mul (c n z.1) (c n z.2) (by positivity) (le_trans (by positivity) (c 0 0)))⟩
      --> n : ℕ;  z : Space × Space
      --> ⊢ (1 + ‖z‖) ^ k * |F n z.1 * F n z.2| ≤ (1 + ‖z.1‖) ^ k * |F n z.1| * ((1 + ‖z.2‖) ^ k * |F n z.2|)
      rw [mul_mul_mul_comm,←mul_pow,abs_mul];gcongr
      --> ⊢ 1 + ‖z‖ ≤ (1 + ‖z.1‖) * (1 + ‖z.2‖)
      have a:=norm_nonneg z.1;have b:=norm_nonneg z.2
      --> a : 0 ≤ ‖z.1‖;  b : 0 ≤ ‖z.2‖
      have:‖z‖≤‖z.1‖+‖z.2‖:=max_le_add_of_nonneg a b
      nlinarith
    --> ⊢ ∀ᵐ (x : Space × Space), Tendsto (fun x_1 => F x_1 x.1 * F x_1 x.2) atTop (𝓝 (f x.1 * f x.2))
    · filter_upwards [(Measure.quasiMeasurePreserving_fst (ν:=(volume:Measure Space))).ae h.tendsto,(Measure.quasiMeasurePreserving_snd (μ:=(volume:Measure Space))).ae h.tendsto] with z a b using a.mul b
  have H:=c.integral_mul (wKC.comp Onto.fst_sub_snd)
  --> H : Tendsto (fun n => ∫ (x : Space × Space), KC (x.1 - x.2) * (F n x.1 * F n x.2)) atTop (𝓝 (∫ (x : Space × Space), KC (x.1 - x.2) * (f x.1 * f x.2)))
  exact H
lemma rmul {f g:Space→ℝ} (a:Trial f) (b:Trial g):Rapid fun x=>f x*g x := by fun_prop
lemma upp {f e} (h:Orbitals 18 f) (l:hartreeFock nuclei (fun i:Fin 18=>f i) (fun i:Fin 18=>f i)<e):∃ g:Fin 18→Space→ℝ,AreOrbitals g∧hartreeFock nuclei g g<e := by
  obtain ⟨F,a',b⟩:=ortho h 18 le_rfl
  --> F : ℕ → ℕ → Space → ℝ;  a' : ∀ i < 18, Approximates (F i) (f i)
  --> b : ∀ᶠ (n : ℕ) in atTop, ∀ i < 18, ∀ j < 18, ∫ (x : Space), F i n x * F j n x = if i = j then 1 else 0
  have a (i:Fin 18):=a' i i.2
  --> a : ∀ (i : Fin 18), Approximates (F ↑i) (f ↑i)
  have T (i:Fin 18):=(a i).trial
  --> T : ∀ (i : Fin 18), Trial (f ↑i)
  rw [hfe T] at l
  --> l : (EN + 2 * ∑ i, form₁ (fun x => -VN x) (f ↑i) (f ↑i) + two fun i => f ↑i) < e
  have t1:=tendsto_finset_sum univ fun i _=>(a i).tendsto_form₁ (a i) (v:=fun x=>-VN x) (by fun_prop)
  --> t1 : Tendsto (fun b => ∑ c, form₁ (fun x => -VN x) (F (↑c) b) (F (↑c) b)) atTop (𝓝 (∑ c, form₁ (fun x => -VN x) (f ↑c) (f ↑c)))
  have t2:=cvB (Converges.sum univ fun i _=>(a i).value.sq) (rden T)
  --> t2 : Tendsto (fun n => BB KC (fun x => ∑ a, F (↑a) n x ^ 2) fun x => ∑ a, F (↑a) n x ^ 2) atTop (𝓝 (BB KC (fun x => ∑ a, f (↑a) x ^ 2) fun x => ∑ a, f (↑a) x ^ 2))
  have t3:=tendsto_finset_sum univ fun i _=>tendsto_finset_sum univ fun j _=>cvB ((a i).value.mul (a j).value) (rmul (T i) (T j))
  --> t3 : Tendsto (fun b => ∑ c, ∑ c_1, BB KC (fun x => F (↑c) b x * F (↑c_1) b x) fun x => F (↑c) b x * F (↑c_1) b x) atTop (𝓝 (∑ c, ∑ c_1, BB KC (fun x => f (↑c) x * f (↑c_1) x) fun x => f (↑c) x * f (↑c_1) x))
  obtain ⟨n,p,q⟩:=(b.and ((((t1.const_mul 2).const_add EN).add ((t2.const_mul 2).sub t3)).eventually (gt_mem_nhds l))).exists
  --> n : ℕ;  p : ∀ i < 18, ∀ j < 18, ∫ (x : Space), F i n x * F j n x = if i = j then 1 else 0
  --> q : EN + 2 * ∑ c, form₁ (fun x => -VN x) (F (↑c) n) (F (↑c) n) + ((2 * BB KC (fun x => ∑ a, F (↑a) n x ^ 2) fun x => ∑ a, F (↑a) n x ^ 2) - ∑ c, ∑ c_1, BB KC (fun x => F (↑c) n x * F (↑c_1) n x) fun x => F (↑c) n x * F (↑c_1) n x) < e
  refine ⟨fun i=>F i n,⟨fun i=>⟨((a i).test n).1,((a i).test n).2⟩,fun i j=>by simpa only [Fin.val_inj] using p i i.2 j j.2⟩,?_⟩
  --> ⊢ (hartreeFock nuclei (fun i => F (↑i) n) fun i => F (↑i) n) < e
  rw [hfe fun i=>((a i).test n).trial];/-> ⊢ (EN + 2 * ∑ i, form₁ (fun x => -VN x) (F (↑i) n) (F (↑i) n) + two fun i => F (↑i) n) < e -/ exact q
noncomputable def bas (p:ℕ):=gto (ex p) (pt (bA p)) 0
lemma expos (p):0<ex p:=exp_pos _
lemma pep (p q):0<pe p q:=add_pos (expos p) (expos q)
@[fun_prop] lemma tbas (p):Trial (bas p) := by have:=expos p;unfold bas;/-> this : 0 < ex p  ⊢ Trial (gto (ex p) (pt (bA p)) 0) -/ fun_prop (disch:=assumption)
lemma bmul (p q x):bas p x*bas q x=pk p q*GG (pe p q) (pt (pc p q)) x := by
  have e:productCentre (ex p) (pt (bA p)) (ex q) (pt (bA q))=pt (pc p q) := by ext k;/-> k : Fin 3  ⊢ (productCentre (ex p) (pt (bA p)) (ex q) (pt (bA q))).ofLp k = (pt (pc p q)).ofLp k -/ fin_cases k <;> rfl
  have z (a b c):qm_expansion 0 0 0 a b c=1 := by rw [qm_expansion];/-> ⊢ (if 0 + 0 < 0 then 0 else if 0 > 0 then (if 0 = 0 then 0 else a * qm_expansion (0 - 1) 0 (0 - 1) a b c) + b * qm_expansion (0 - 1) 0 0 a b c + ↑(0 + 1) * qm_expansion (0 - 1) 0 (0 + 1) a b c else if 0 > 0 then (if 0 = 0 then 0 else a * qm_expansion 0 (0 - 1) (0 - 1) a b c) + c * qm_expansion 0 (0 - 1) 0 a b c + ↑(0 + 1) * qm_expansion 0 (0 - 1) (0 + 1) a b c else 1) = 1 -/ simp
  have:=pep p q
  --> this : 0 < pe p q
  rw [bas,bas,gto_mul (pep p q),e,pk,GG,←mul_assoc,div_mul_cancel₀ _ (by positivity)]
  --> ⊢ (hermiteSum (ex p) (pt (bA p)) 0 (ex q) (pt (bA q)) 0 fun t => hermiteGauss (ex p + ex q) t (pt (pc p q) - x)) = (∏ k ∈ range 3, rexp (-(ex p * ex q / pe p q) * (bA p k - bA q k) ^ 2)) * hermiteGauss (pe p q) 0 (pt (pc p q) - x)
  have o:(![0,0,0]:Fin 3→ℕ)=0 := by decide
  simp only [hermiteSum,Pi.zero_apply,zero_add,sum_range_one,qm_product,z,o,prod_range_succ,prod_range_zero,pe,show ∀f,pt f 0=f 0 from fun _=>rfl,show ∀f,pt f 1=f 1 from fun _=>rfl,show ∀f,pt f 2=f 2 from fun _=>rfl];ring
lemma phfe {p u} (h:0<p):phf p u=ph p u := by
  simp only [phf];split_ifs with a
  --> a : 1234567e-11 < u  ⊢ erf (√p * √u) / √u = ph p u
  · have b:0<u:=by linarith
    rw [←softCoulomb_eq_erf _ (by positivity),softCoulomb_eq_boys,sq_sqrt h.le,sq_sqrt b.le,ph]
  --> a : ¬1234567e-11 < u  ⊢ ph p u = ph p u
  · rfl
lemma erie (p q r s):BB KC (fun x=>bas p x*bas q x) (fun x=>bas r x*bas s x)=eri p q r s := by
  have c:=cpos (pep p q) (pep r s)
  --> c : 0 < cmb (pe p q) (pe r s)
  rw [eri,phfe c,←nsq,←potC c,←BBG wKC (pep p q) (pep r s)]
  --> ⊢ … = pk p q * pk r s * BB KC (GG (pe p q) (pt (pc p q))) (GG (pe r s) (pt (pc r s)))
  simp only [bmul,BB,←integral_const_mul];congr 1;ext x;congr 1;ext y;/-> x y : Space  ⊢ pk p q * GG (pe p q) (pt (pc p q)) x * (pk r s * GG (pe r s) (pt (pc r s)) y) * KC (x - y) = pk p q * pk r s * (GG (pe p q) (pt (pc p q)) x * GG (pe r s) (pt (pc r s)) y * KC (x - y)) -/ ring
lemma hhe (p q):form₁ (fun x=>-VN x) (bas p) (bas q)=HH p q := by
  rw [form₁_eq (by fun_prop) (tbas p) (tbas q),HH];refine congrArg₂ _ ?_ ?_
  --> ⊢ ∑ k, (∫ (x : Space), pd (unit k) (bas p) x * pd (unit k) (bas q) x) / 2 = ∑ k ∈ range 3, (∏ j ∈ range 3, if j = k then qm_slopes (ex p) (bA p j) 0 (ex q) (bA q j) 0 else qm_overlap (ex p) (bA p j) 0 (ex q) (bA q j) 0) / 2
  · simp only [bas,gto_slopes (add_pos (expos p) (expos q))]
    --> ⊢ ∑ x, (∏ x_1, if x_1 = x then qm_slopes (ex p) ((pt (bA p)).ofLp x_1) (0 x_1) (ex q) ((pt (bA q)).ofLp x_1) (0 x_1) else qm_overlap (ex p) ((pt (bA p)).ofLp x_1) (0 x_1) (ex q) ((pt (bA q)).ofLp x_1) (0 x_1)) / 2 = …
    simp [Fin.sum_univ_three,Fin.prod_univ_three,sum_range_succ,prod_range_succ,pt]
  --> ⊢ ∫ (x : Space), -VN x * (bas p x * bas q x) = ∑ a ∈ range 13, -ZZ a * pk p q * ph (pe p q) (∑ k ∈ range 3, (pc p q k - RR a k) ^ 2)
  have:=rGG (pep p q) (pt (pc p q))
  --> this : Rapid (GG (pe p q) (pt (pc p q)))
  simp only [←nsq,←potC (pep p q),←integral_const_mul]
  --> ⊢ … = ∑ x ∈ range 13, ∫ (a : Space), -ZZ x * pk p q * (KC (a - pt (RR x)) * GG (pe p q) (pt (pc p q)) a)
  rw [←integral_finsetSum _ fun a _=>by unfold KC;/-> a : ℕ;  x✝ : a ∈ range 13  ⊢ Integrable (fun a_1 => -ZZ a * pk p q * (1 / ‖a_1 - pt (RR a)‖ * GG (pe p q) (pt (pc p q)) a_1)) volume -/ fun_prop]
  --> ⊢ … = ∫ (a : Space), ∑ i ∈ range 13, -ZZ i * pk p q * (KC (a - pt (RR i)) * GG (pe p q) (pt (pc p q)) a)
  congr 1;ext x;rw [bmul,VN,←sum_neg_distrib,sum_mul];/-> x : Space  ⊢ ∑ i ∈ range 13, -(ZZ i * (1 / ‖x - pt (RR i)‖)) * (pk p q * GG (pe p q) (pt (pc p q)) x) = ∑ i ∈ range 13, -ZZ i * pk p q * (KC (x - pt (RR i)) * GG (pe p q) (pt (pc p q)) x) -/ exact sum_congr rfl fun a _=>by unfold KC;/-> a : ℕ;  x✝ : a ∈ range 13  ⊢ -(ZZ a * (1 / ‖x - pt (RR a)‖)) * … = -ZZ a * pk p q * (1 / ‖x - pt (RR a)‖ * GG (pe p q) (pt (pc p q)) x) -/ ring
lemma tri (n) (F:ℕ→ℕ→ℝ) (h:∀p q,F p q=F q p):∑ p∈range n,∑ q∈range (p+1),wt p q*F p q=∑ p∈range n,∑ q∈range n,F p q := by
  induction n with
  | zero => simp
  | succ n i =>
  have:∑ q∈range n,wt n q*F n q=∑ q∈range n,2*F n q:=sum_congr rfl fun q a=>by simp [wt,(mem_range.1 a).ne]
  rw [sum_range_succ,i,sum_range_succ,this]
  simp only [sum_range_succ,sum_add_distrib,wt,if_true,←mul_sum,fun p=>h p n];ring
lemma twoe (n):two (fun i=>combine n bas UU i)=(∑ p∈range n,∑ q∈range (p+1),wt p q*∑ r∈range n,∑ s∈range (r+1),wt r s*((4*PP p q*PP r s-PP p r*PP q s-PP p s*PP q r)*eri p q r s))/2 := by
  have P (p q):PP p q=∑ i:Fin 18,UU i p*UU i q:=sum_range _
  have ps (p q):PP p q=PP q p:=by simp only [P,mul_comm]
  have e1 (p q r s):eri p q r s=eri q p r s:=by simp only [←erie,mul_comm]
  have e2 (p q r s):eri p q r s=eri p q s r:=by simp only [←erie,mul_comm]
  have t (p q):∑ r∈range n,∑ s∈range (r+1),wt r s*((4*PP p q*PP r s-PP p r*PP q s-PP p s*PP q r)*eri p q r s)=_:=tri n _ fun r s=>by rw [e2 p q r s,ps r s];/-> p q r s : ℕ  ⊢ (4 * PP p q * PP s r - PP p r * PP q s - PP p s * PP q r) * eri p q s r = (4 * PP p q * PP s r - PP p s * PP q r - PP p r * PP q s) * eri p q s r -/ ring
  --> t : ∀ (p q : ℕ), ∑ r ∈ range n, ∑ s ∈ range (r + 1), wt r s * ((4 * PP p q * PP r s - PP p r * PP q s - PP p s * PP q r) * eri p q r s) = ∑ p_1 ∈ range n, ∑ q_1 ∈ range n, (4 * PP p q * PP p_1 q_1 - PP p p_1 * PP q q_1 - PP p q_1 * PP q p_1) * eri p q p_1 q_1
  simp only [t]
  --> ⊢ (two fun i => combine n bas UU ↑i) = (∑ x ∈ range n, ∑ x_1 ∈ range (x + 1), wt x x_1 * ∑ p ∈ range n, ∑ q ∈ range n, (4 * PP x x_1 * PP p q - PP x p * PP x_1 q - PP x q * PP x_1 p) * eri x x_1 p q) / 2
  rw [tri n _ fun p q=>sum_congr rfl fun r _=>sum_congr rfl fun s _=>by rw [e1 p q,ps p q];/-> p q r : ℕ;  x✝¹ : r ∈ range n;  s : ℕ;  x✝ : s ∈ range n  ⊢ (4 * PP q p * PP r s - PP p r * PP q s - PP p s * PP q r) * eri q p r s = (4 * PP q p * PP r s - PP q r * PP p s - PP q s * PP p r) * eri q p r s -/ ring]
  --> ⊢ (two fun i => combine n bas UU ↑i) = (∑ p ∈ range n, ∑ q ∈ range n, ∑ r ∈ range n, ∑ q_1 ∈ range n, (4 * PP p q * PP r q_1 - PP p r * PP q q_1 - PP p q_1 * PP q r) * eri p q r q_1) / 2
  let I:=range n×ˢrange n
  have B (c:ℕ×ℕ→ℝ):=BBs (f:=fun (a:ℕ×ℕ) x=>bas a.1 x*bas a.2 x) (g:=fun (a:ℕ×ℕ) x=>bas a.1 x*bas a.2 x) wKC I I c c (fun _=>by fun_prop) (fun _=>by fun_prop)
  --> B : ∀ (c : ℕ × ℕ → ℝ), (BB KC (fun x => ∑ i ∈ I, c i * (bas i.1 x * bas i.2 x)) fun x => ∑ i ∈ I, c i * (bas i.1 x * bas i.2 x)) = ∑ i ∈ I, c i * ∑ j ∈ I, c j * BB KC (fun x => bas i.1 x * bas i.2 x) fun x => bas j.1 x * bas j.2 x
  have m (i j x):combine n bas UU i x*combine n bas UU j x=∑ a∈I,(UU i a.1*UU j a.2)*(bas a.1 x*bas a.2 x) := by
    simp only [combine,sum_mul_sum,I,sum_product,mul_mul_mul_comm]
  have d:den (fun i=>combine n bas UU i)=fun x=>∑ a∈I,PP a.1 a.2*(bas a.1 x*bas a.2 x) := by
    ext x;simp only [den,sq,m,P,sum_mul];/-> x : Space  ⊢ ∑ x_1, ∑ a ∈ I, UU (↑x_1) a.1 * UU (↑x_1) a.2 * (bas a.1 x * bas a.2 x) = ∑ x_1 ∈ I, ∑ i, UU (↑i) x_1.1 * UU (↑i) x_1.2 * (bas x_1.1 x * bas x_1.2 x) -/ exact sum_comm
  have X:∑ i:Fin 18,∑ j:Fin 18,∑ a∈I,UU i a.1*UU j a.2*∑ b∈I,UU i b.1*UU j b.2*eri a.1 a.2 b.1 b.2=∑ a∈I,∑ b∈I,PP a.1 b.1*PP a.2 b.2*eri a.1 a.2 b.1 b.2 := by
    simp only [mul_sum,sum_comm (s:=(univ:Finset (Fin 18))) (t:=I)]
    --> ⊢ ∑ x ∈ I, ∑ y ∈ I, ∑ x_1, ∑ x_2, UU (↑x_1) x.1 * UU (↑x_2) x.2 * (UU (↑x_1) y.1 * UU (↑x_2) y.2 * eri x.1 x.2 y.1 y.2) = …
    refine sum_congr rfl fun a _=>sum_congr rfl fun b _=>?_
    --> a : ℕ × ℕ;  x✝¹ : a ∈ I;  b : ℕ × ℕ;  x✝ : b ∈ I
    --> ⊢ ∑ x, ∑ x_1, UU (↑x) a.1 * UU (↑x_1) a.2 * (UU (↑x) b.1 * UU (↑x_1) b.2 * eri a.1 a.2 b.1 b.2) = …
    rw [P,P,sum_mul_sum];simp only [sum_mul]
    --> ⊢ … = ∑ x, ∑ i, UU (↑x) a.1 * UU (↑x) b.1 * (UU (↑i) a.2 * UU (↑i) b.2) * eri a.1 a.2 b.1 b.2
    exact sum_congr rfl fun a _=>sum_congr rfl fun b _=>by ring
  simp only [two,d,m,B,erie];rw [X]
  --> ⊢ 2 * ∑ x ∈ I, PP x.1 x.2 * ∑ x_1 ∈ I, PP x_1.1 x_1.2 * eri x.1 x.2 x_1.1 x_1.2 - ∑ a ∈ I, ∑ b ∈ I, PP a.1 b.1 * PP a.2 b.2 * eri a.1 a.2 b.1 b.2 = …
  have w (p q):∑ r∈range n,∑ s∈range n,PP p s*PP q r*eri p q r s=∑ r∈range n,∑ s∈range n,PP p r*PP q s*eri p q r s := by
    rw [sum_comm];/-> ⊢ ∑ y ∈ range n, ∑ x ∈ range n, PP p y * PP q x * eri p q x y = … -/ exact sum_congr rfl fun a _=>sum_congr rfl fun b _=>by rw [e2]
  simp only [I,sum_product,sub_mul,sum_sub_distrib,w]
  simp only [mul_assoc,←mul_sum];ring
lemma upper (h:U.Facts):∃ g:Fin 18→Space→ℝ,AreOrbitals g∧hartreeFock nuclei g g< -180.094 := by
  have o:Orbitals 18 (combine 174 bas UU) := by
    refine orbitals_of_gramSchmidt (fun p _=>tbas p) SS bC WW (fun p _ q _=>?_) (fun j _ i _=>by rw [WW]) (fun i p=>by rw [UU]) (fun i a=>h.1 i (by simpa using a))
    --> p : ℕ;  x✝¹ : p < 174;  q : ℕ;  x✝ : q < 174  ⊢ ∫ (y : Space), bas p y * bas q y = SS p q
    rw [bas,bas,gto_overlap (pep p q)];/-> ⊢ ∏ k, qm_overlap (ex p) ((pt (bA p)).ofLp k) (0 k) (ex q) ((pt (bA q)).ofLp k) (0 k) = SS p q -/ simp [SS,Fin.prod_univ_three,prod_range_succ,pt]
  apply upp o
  --> ⊢ (hartreeFock nuclei (fun i => combine 174 bas UU ↑i) fun i => combine 174 bas UU ↑i) < -180.094
  have e (n):∑ i:Fin 18,form₁ (fun x=>-VN x) (combine n bas UU i) (combine n bas UU i)=∑ p∈range n,∑ q∈range n,PP p q*HH p q := by
    unfold combine
    --> ⊢ (∑ i, form₁ (fun x => -VN x) (fun y => ∑ p ∈ range n, UU (↑i) p * bas p y) fun y => ∑ p ∈ range n, UU (↑i) p * bas p y) = …
    simp only [form₁_sum_sum (V:=fun x=>-VN x) (by fun_prop) _ _ _ _ (fun p _=>tbas p) (fun p _=>tbas p),hhe,sum_comm (s:=(univ:Finset (Fin 18))) (t:=range n)]
    --> ⊢ ∑ x ∈ range n, ∑ y ∈ range n, ∑ x_1, UU (↑x_1) x * HH x y * UU (↑x_1) y = …
    refine sum_congr rfl fun a _=>sum_congr rfl fun b _=>?_
    --> a : ℕ;  x✝¹ : a ∈ range n;  b : ℕ;  x✝ : b ∈ range n
    --> ⊢ ∑ x, UU (↑x) a * HH a b * UU (↑x) b = PP a b * HH a b
    rw [PP,sum_range,sum_mul];/-> ⊢ ∑ x, UU (↑x) a * HH a b * UU (↑x) b = ∑ i, UU (↑i) a * UU (↑i) b * HH a b -/ exact sum_congr rfl fun _ _=>by ring
  rw [hfe fun i=>o.trial i i.2,twoe,e];/-> ⊢ EN + 2 * ∑ p ∈ range 174, ∑ q ∈ range 174, PP p q * HH p q + (∑ p ∈ range 174, ∑ q ∈ range (p + 1), wt p q * ∑ r ∈ range 174, ∑ s ∈ range (r + 1), wt r s * ((4 * PP p q * PP r s - PP p r * PP q s - PP p s * PP q r) * eri p q r s)) / 2 < -180.094 -/ exact h.2.1
end
end

-- Module Main
theorem Facts.N (h : _root_.Facts) : N.Facts :=
  ⟨h.1, h.2.1, h.2.2.1, h.2.2.2.1, h.2.2.2.2.1, trivial⟩
theorem Facts.U (h : _root_.Facts) : U.Facts :=
  ⟨h.2.2.2.2.2.1, h.2.2.2.2.2.2.1, trivial⟩
section
theorem main : Facts → Claim (-266.763) ∧ ¬Claim (-180.094) := by
  intro h
  --> h : Facts
  obtain ⟨g,o,l⟩:=upper h.U
  --> g : Fin 18 → Space → ℝ;  o : AreOrbitals g;  l : hartreeFock nuclei g g < -180.094
  have b:∀E∈{E | ∃ φ : Fin 18 → Space → ℝ, AreOrbitals φ ∧ E = hartreeFock nuclei φ φ},Numerics.LB≤E := by
    rintro _ ⟨f,o,rfl⟩;/-> f : Fin 18 → Space → ℝ;  o : AreOrbitals f  ⊢ Numerics.LB ≤ hartreeFock nuclei f f -/ exact lower h.N o
  exact ⟨le_trans h.N.2.2.2.2.1 (le_csInf ⟨_,g,o,rfl⟩ b),not_le.2 (lt_of_le_of_lt (csInf_le ⟨_,b⟩ ⟨g,o,rfl⟩) l)⟩
end
```
